# A small distortion of C₁₆H₂₉N₅O₇: bounds proved in Lean

## Problem

I want rigorous lower and upper bounds on the change in the ground-state energy of the peptide GSQL (C₁₆H₂₉N₅O₇) when the N21–H52 bond is stretched by about 0.3 bohr, in hartree. The number after an element's symbol is that nucleus's place in the list, counted from 1. The Hamiltonian is the nonrelativistic Coulomb one, with fixed point nuclei, and each energy includes their repulsion. The Lean file below gives their positions in bohr. Each energy is the infimum over states of every spin.

## Result

The exact value is between -11.73744 and 11.2556.

## The claim in Lean 4

```lean
import Mathlib

open MeasureTheory

abbrev Space := EuclideanSpace ℝ (Fin 3)

/-- `N` quantum particles: their masses, their potential energy, and a condition on their wave function. -/
structure Particles (N : ℕ) where
  mass : Fin N → ℝ
  potential : (Fin N → Space) → ℝ
  Allowed : ((Fin N → Space) → ℝ) → Prop

def Particles.IsState {N : ℕ} (S : Particles N) (ψ : (Fin N → Space) → ℝ) : Prop :=
  ContDiff ℝ (⊤ : ℕ∞) ψ ∧ HasCompactSupport ψ ∧ S.Allowed ψ ∧ ∫ x, ψ x ^ 2 = 1

noncomputable def kinetic {N : ℕ} (mass : Fin N → ℝ) (ψ : (Fin N → Space) → ℝ)
    (x : Fin N → Space) : ℝ :=
  ∑ i, ∑ k, fderiv ℝ ψ x (Pi.single i (EuclideanSpace.single k 1)) ^ 2 / (2 * mass i)

noncomputable def Particles.energy {N : ℕ} (S : Particles N) (ψ : (Fin N → Space) → ℝ) : ℝ :=
  ∫ x, (kinetic S.mass ψ x + S.potential x * ψ x ^ 2)

noncomputable def Particles.groundEnergy {N : ℕ} (S : Particles N) : ℝ :=
  sInf (S.energy '' {ψ | S.IsState ψ})

/-- The Pauli principle for electrons, of which the first `up` have spin up and the rest spin down. -/
def Pauli {N : ℕ} (up : ℕ) (ψ : (Fin N → Space) → ℝ) : Prop :=
  ∀ i j : Fin N, i ≠ j → (i.val < up ↔ j.val < up) → ∀ x, ψ (x ∘ Equiv.swap i j) = -ψ x

/-- The Coulomb energy of electrons at `x`, among nuclei given as (charge, position). -/
noncomputable def coulomb {N : ℕ} (nuclei : List (ℝ × Space)) (x : Fin N → Space) : ℝ :=
  ∑ i, ((∑ j ∈ Finset.Iio i, 1 / ‖x i - x j‖) - (nuclei.map fun n => n.1 / ‖x i - n.2‖).sum)

/-- The Coulomb repulsion of the nuclei, with each pair counted once. -/
noncomputable def nuclearRepulsion : List (ℝ × Space) → ℝ
  | [] => 0
  | n :: rest => (rest.map fun m => n.1 * m.1 / ‖n.2 - m.2‖).sum + nuclearRepulsion rest

/-- `N` electrons, `up` of them with spin up, among fixed nuclei. -/
noncomputable def molecule (N up : ℕ) (nuclei : List (ℝ × Space)) : Particles N where
  mass _ := 1
  potential x := coulomb nuclei x + nuclearRepulsion nuclei
  Allowed := Pauli up

/-- The same particles, with a further condition on their wave function. -/
def Particles.restrict {N : ℕ} (S : Particles N) (P : ((Fin N → Space) → ℝ) → Prop) : Particles N :=
  { S with Allowed := fun ψ => S.Allowed ψ ∧ P ψ }

/-- The same particles, with `V` added to their potential energy. -/
def Particles.perturb {N : ℕ} (S : Particles N) (V : (Fin N → Space) → ℝ) : Particles N :=
  { S with potential := fun x => S.potential x + V x }

/-- The energy levels, by the min-max principle. They are counted from 0, with multiplicity. -/
noncomputable def Particles.level {N : ℕ} (S : Particles N) (k : ℕ) : ℝ :=
  sInf {E | ∃ ψ : Fin (k + 1) → (Fin N → Space) → ℝ, ∀ c : Fin (k + 1) → ℝ, ∑ a, c a ^ 2 = 1 →
    S.IsState (∑ a, c a • ψ a) ∧ S.energy (∑ a, c a • ψ a) ≤ E}

noncomputable def mean {N : ℕ} (f ψ : (Fin N → Space) → ℝ) : ℝ :=
  ∫ x, f x * ψ x ^ 2

/-- The value of `A` in the ground state, or its least value if there are several: the lower limit of
`A ψ` as the energy of `ψ` tends to the lowest. -/
noncomputable def Particles.groundValue {N : ℕ} (S : Particles N) (A : ((Fin N → Space) → ℝ) → ℝ) : ℝ :=
  sSup {a | ∃ ε > 0, ∀ ψ, S.IsState ψ → S.energy ψ ≤ S.groundEnergy + ε → a ≤ A ψ}

noncomputable def moved : List (ℝ × Space) :=
  [(6, !₂[3.553, 8.463, 6.383]), (6, !₂[1.039, 7.086, 6.015]), (6, !₂[-0.102, 6.377, 8.568]),
   (6, !₂[1.477, 4.747, 4.363]), (6, !₂[-0.933, 3.29, 3.66]), (7, !₂[-0.267, 0.993, 2.347]),
   (6, !₂[-1.569, -1.162, 2.711]), (8, !₂[-3.158, -1.412, 4.348]), (6, !₂[-0.807, -3.381, 0.997]),
   (6, !₂[0.737, -5.301, 2.519]), (6, !₂[-0.834, -6.643, 4.525]), (6, !₂[0.782, -8.48, 6.026]),
   (7, !₂[-0.512, -9.741, 7.836]), (8, !₂[3.012, -8.821, 5.655]), (7, !₂[0.63, -2.596, -1.188]),
   (6, !₂[-0.445, -1.856, -3.359]), (8, !₂[-2.681, -2.027, -3.851]), (6, !₂[1.428, -0.733, -5.26]),
   (6, !₂[2.291, 1.9, -4.348]), (8, !₂[3.538, 1.673, -1.984]), (7, !₂[0.133, -0.556, -7.641]),
   (6, !₂[1.28, 0.038, -9.835]), (8, !₂[3.515, 0.556, -9.957]), (6, !₂[-0.43, 0.03, -12.166]),
   (7, !₂[-3.067, -0.608, -11.839]), (6, !₂[-2.697, 4.916, 2.075]), (8, !₂[-3.933, 6.647, 2.861]),
   (8, !₂[-2.717, 4.225, -0.359]), (1, !₂[3.279, 10.167, 7.498]), (1, !₂[4.361, 9.005, 4.571]),
   (1, !₂[4.901, 7.257, 7.363]), (1, !₂[-0.27, 8.358, 5.044]), (1, !₂[1.018, 4.919, 9.488]),
   (1, !₂[-0.159, 8.022, 9.797]), (1, !₂[-2.023, 5.692, 8.343]), (1, !₂[2.717, 3.435, 5.366]),
   (1, !₂[2.43, 5.308, 2.616]), (1, !₂[-1.972, 2.742, 5.364]), (1, !₂[0.891, 1.182, 0.836]),
   (1, !₂[-2.559, -4.246, 0.307]), (1, !₂[1.519, -6.707, 1.227]), (1, !₂[2.32, -4.342, 3.435]),
   (1, !₂[-2.377, -7.686, 3.636]), (1, !₂[-1.67, -5.259, 5.807]), (1, !₂[0.421, -10.973, 8.944]),
   (1, !₂[-2.344, -9.4, 8.188]), (1, !₂[2.492, -2.261, -0.937]), (1, !₂[3.107, -1.938, -5.44]),
   (1, !₂[3.545, 2.679, -5.792]), (1, !₂[0.63, 3.128, -4.145]), (1, !₂[4.91, 2.861, -1.911]),
   (1, !₂[-2.0326, -1.0277, -7.5069]), (1, !₂[0.395, -1.292, -13.524]), (1, !₂[-0.303, 1.915, -13.008]),
   (1, !₂[-3.955, 0.637, -10.686]), (1, !₂[-3.279, -2.375, -11.13]), (1, !₂[-3.945, 5.221, -1.288])]

noncomputable def nuclei : List (ℝ × Space) :=
  [(6, !₂[3.553, 8.463, 6.383]), (6, !₂[1.039, 7.086, 6.015]), (6, !₂[-0.102, 6.377, 8.568]),
   (6, !₂[1.477, 4.747, 4.363]), (6, !₂[-0.933, 3.29, 3.66]), (7, !₂[-0.267, 0.993, 2.347]),
   (6, !₂[-1.569, -1.162, 2.711]), (8, !₂[-3.158, -1.412, 4.348]), (6, !₂[-0.807, -3.381, 0.997]),
   (6, !₂[0.737, -5.301, 2.519]), (6, !₂[-0.834, -6.643, 4.525]), (6, !₂[0.782, -8.48, 6.026]),
   … (13 more lines like those above)
   (1, !₂[-1.74, -0.964, -7.525]), (1, !₂[0.395, -1.292, -13.524]), (1, !₂[-0.303, 1.915, -13.008]),
   (1, !₂[-3.955, 0.637, -10.686]), (1, !₂[-3.279, -2.375, -11.13]), (1, !₂[-3.945, 5.221, -1.288])]

noncomputable def quantity : ℝ :=
  (molecule 216 108 moved).groundEnergy
    - (molecule 216 108 nuclei).groundEnergy

def Claim (bound : ℝ) : Prop :=
  bound ≤ quantity
```

## Numerical facts

These assertions were checked in ball arithmetic. The proof assumes them, as the proposition `Facts` about exact real numbers, with their definitions in the namespace `Numerics`. A body of `...` stands for an array in the certificate.

```python
bits = 128
def dPc(s: Nat, k: Nat, p: Nat, h: Nat) -> Real: ...
@table(4,21,15)
def Pc(s: Nat, k: Nat, p: Nat) -> Real:
    return dPc(s,k,p,0)+dPc(s,k,p,1)
@table(14,32)
def Nn(m: Nat, i: Nat) -> Real:
    return sqrt((2*real(m+i)+1)*factorial(i)/((real(4) if m == 0 else real(2))*pi*factorial(m+i+m)))
@table(14,30)
def aUp(m: Nat, i: Nat) -> Real:
    return (real(i)+1)/(2*real(i)+2*real(m)+1)*Nn(m,i)/Nn(m,i+1)
@table(14,30)
def aDn(m: Nat, i: Nat) -> Real:
    return 0 if i == 0 else (real(i)+2*real(m))/(2*real(i)+2*real(m)+1)*Nn(m,i)/Nn(m,i-1)
def Ang(m: Nat, p: Nat, i: Nat, j: Nat) -> Real:
    return (real(1) if i == j else real(0)) if p == 0 else aUp(m,i)*Ang(m,p-1,i+1,j)+aDn(m,i)*Ang(m,p-1,i-1,j)
@table(14,15,14,14)
def AngT(m: Nat, p: Nat, i: Nat, j: Nat) -> Real:
    return Ang(m,p,i,j)
@table(28,14,14)
def Lc(l: Nat, j: Nat, u: Nat) -> Real:
    return real(5)**(l+1)*sqrt(factorial(j)/factorial(j+2*l+1))*((-real(1))**u*choose(j+(2*l+1),u+(2*l+1))/factorial(u))*real(5)**u
@table(4,15,84)
def Mom(s: Nat, p: Nat, d: Nat) -> Real:
    return sum(Pc(s,k,p)*(factorial(d)/(5+real(k)/2)**(d+1)) for k in range(21))
@table(4,14,14,14,28)
def Wm(s: Nat, m: Nat, i: Nat, j: Nat, d: Nat) -> Real:
    return sum(AngT(m,p,i,j)*Mom(s,p,m+i+(m+j)+d) for p in range(15))
@table(4,14,196,196)
def Mt(s: Nat, m: Nat, a: Nat, b: Nat) -> Real:
    return sum(Lc(m+a//14,a%14,u)*sum(Lc(m+b//14,b%14,v)*Wm(s,m,a//14,b//14,u+v+s%2) for v in range(b%14+1)) for u in range(a%14+1))

@table(56)
def Zc(a: Nat) -> Real:
    return real(6) if a == 0 else real(6) if a == 1 else real(6) if a == 2 else real(6) if a == 3 else real(6) if a == 4 else real(7) if a == 5 else real(6) if a == 6 else real(8) if a == 7 else real(6) if a == 8 else real(6) if a == 9 else real(6) if a == 10 else real(6) if a == 11 else real(7) if a == 12 else real(8) if a == 13 else real(7) if a == 14 else real(6) if a == 15 else real(8) if a == 16 else real(6) if a == 17 else real(6) if a == 18 else real(8) if a == 19 else real(7) if a == 20 else real(6) if a == 21 else real(8) if a == 22 else real(6) if a == 23 else real(7) if a == 24 else real(6) if a == 25 else real(8) if a == 26 else real(8) if a == 27 else real(1) if a == 28 else real(1) if a == 29 else real(1) if a == 30 else real(1) if a == 31 else real(1) if a == 32 else real(1) if a == 33 else real(1) if a == 34 else real(1) if a == 35 else real(1) if a == 36 else real(1) if a == 37 else real(1) if a == 38 else real(1) if a == 39 else real(1) if a == 40 else real(1) if a == 41 else real(1) if a == 42 else real(1) if a == 43 else real(1) if a == 44 else real(1) if a == 45 else real(1) if a == 46 else real(1) if a == 47 else real(1) if a == 48 else real(1) if a == 49 else real(1) if a == 50 else real(1) if a == 51 else real(1) if a == 52 else real(1) if a == 53 else real(1) if a == 54 else real(1) if a == 55 else real(0)
# Left out here: 9 repetitive lines, which define Xa, Xb, Xc.

def Ha(a: Nat) -> Real:
    return real(-1.74) if a == 0 else real(-2.0326) if a == 1 else real(0)
def Qa(x: Real, y: Real, z: Real) -> Real:
    return x-1950666*(975333*x+212333*y+939667*z)/1879333834667
def Hb(a: Nat) -> Real:
    return real(-0.964) if a == 0 else real(-1.0277) if a == 1 else real(0)
def Qb(x: Real, y: Real, z: Real) -> Real:
    return y-424666*(975333*x+212333*y+939667*z)/1879333834667
def Hc(a: Nat) -> Real:
    return real(-7.525) if a == 0 else real(-7.5069) if a == 1 else real(0)
def Qc(x: Real, y: Real, z: Real) -> Real:
    return z-1879334*(975333*x+212333*y+939667*z)/1879333834667
@table(2,56)
def Ra(s: Nat, a: Nat) -> Real:
    return Qa(Xa(a)-Ha(s),Xb(a)-Hb(s),Xc(a)-Hc(s))
@table(2)
def Ba(s: Nat) -> Real:
    return Qa(Ha(1-s)-Ha(s),Hb(1-s)-Hb(s),Hc(1-s)-Hc(s))
@table(2,56)
def Rb(s: Nat, a: Nat) -> Real:
    return Qb(Xa(a)-Ha(s),Xb(a)-Hb(s),Xc(a)-Hc(s))
@table(2)
def Bb(s: Nat) -> Real:
    return Qb(Ha(1-s)-Ha(s),Hb(1-s)-Hb(s),Hc(1-s)-Hc(s))
@table(2,56)
def Rc(s: Nat, a: Nat) -> Real:
    return Qc(Xa(a)-Ha(s),Xb(a)-Hb(s),Xc(a)-Hc(s))
@table(2)
def Bc(s: Nat) -> Real:
    return Qc(Ha(1-s)-Ha(s),Hb(1-s)-Hb(s),Hc(1-s)-Hc(s))
def ga(s: Nat, a: Nat) -> Real: ...
def gz(s: Nat, a: Nat) -> Real: ...
def gb(s: Nat, a: Nat) -> Real: ...
def uq(s: Nat, a: Nat) -> Real: ...
def uz(s: Nat, a: Nat) -> Real: ...
def ul(s: Nat, a: Nat) -> Real: ...
def dV(s: Nat, i: Nat, j: Nat) -> Real: ...
def dM(s: Nat, i: Nat, j: Nat) -> Real: ...
def dW(s: Nat, i: Nat, j: Nat) -> Real: ...
def eps(s: Nat) -> Real: ...
def nR() -> Nat: ...
def dR(i: Nat) -> Real: ...
def nT(i: Nat) -> Nat: ...
def nP(i: Nat) -> Nat: ...
def nS(s: Nat, i: Nat, j: Nat, k: Nat) -> Nat: ...
@table(2,20)
def uv(s: Nat, a: Nat) -> Real:
    return exp(ul(s,a))
def hw(h: Real, n: Nat) -> Real:
    return h/(real(n)+1)
def ctr(x: Real, h: Real, n: Nat, k: Nat) -> Real:
    return x-h+(2*real(k)+1)*hw(h,n)
def eUp(d: Real, h: Real) -> Real:
    return 1/(d-h) if 0.9 <= d-h else (4*min((d+h)/0.9,1)-3*min(max(d-h,0)/0.9,1)**3)/max(d-h,0.9)
def mUp(d: Real, h: Real) -> Real:
    return 0 if 0.9 <= d-h else (1-min(max(d-h,0)/0.9,1)**2)**2
def vOk(s: Nat, x: Real, y: Real, z: Real, h: Real, V: Real, M: Real) -> Real:
    @table(56)
    def d(a: Nat) -> Real:
        return sqrt((x-Ra(s,a))**2+(y-Rb(s,a))**2+(z-Rc(s,a))**2)
    m = sum(Zc(a)*mUp(d(a),h) for a in range(56))
    return min(M-m,V-(sum(Zc(a)*eUp(d(a),h) for a in range(56))+m**2/2))
def vSec(s: Nat, r: Real, hr: Real, t: Real, ht: Real, p: Real, hp: Real, V: Real, M: Real) -> Real:
    return vOk(s,r*sin(t)*cos(p),r*sin(t)*sin(p),r*cos(t),sqrt(hr**2+(r+hr)*abs(r)*(ht**2+abs(sin(t))*hp**2)),V,M)
@table(21,21)
def Bin(k: Nat, i: Nat) -> Real:
    return choose(k,i)
def pLow(s: Nat, t: Real, ht: Real, c: Real, hc: Real) -> Real:
    @table(21)
    def tp(k: Nat) -> Real:
        return t**k
    @table(21)
    def cp(k: Nat) -> Real:
        return c**k
    @table(21,21)
    def T(k: Nat, i: Nat) -> Real:
        return Bin(k,i)*tp(k-i)
    @table(15,15)
    def C(k: Nat, i: Nat) -> Real:
        return Bin(k,i)*cp(k-i)
    @table(21,15)
    def A(i: Nat, p: Nat) -> Real:
        return sum((0 if k < i else Pc(s,k,p)*T(k,i)) for k in range(21))
    @table(21,15)
    def B(i: Nat, j: Nat) -> Real:
        return sum((0 if p < j else A(i,p)*C(p,j)) for p in range(15))
    return sum(sum((B(i,j) if i+j == 0 else -abs(B(i,j)))*hc**j for j in range(15))*ht**i for i in range(21))
def pCell(s: Nat, r: Real, hr: Real, c: Real, hc: Real) -> Real:
    return pLow(s,exp(-r/2),exp(-r/2)*(exp(hr/2)-1),c,hc)
def Dm(r: Real, c: Real, z: Real) -> Real:
    return r*r-2*r*c*z+z*z
def Dr(r: Real, hr: Real, c: Real, hc: Real, z: Real) -> Real:
    return abs(2*(r-z*c))*hr+abs(2*r*z)*hc+hr*hr+abs(2*z)*hr*hc
def Kf(w: Real, D: Real) -> Real:
    return 2*(1/sqrt(w))/sqrt(pi) if D <= 0 else erf(1/sqrt(w)*sqrt(D))/sqrt(D)
def Kb(w: Real, D: Real) -> Real:
    return 2*(1/sqrt(w))/sqrt(pi)*boys(0,(1/sqrt(w))**2*D)
def Ulo(s: Nat, r: Real, hr: Real, c: Real, hc: Real, w: Real) -> Real:
    return sum(uq(s,a)*Kf(w+uv(s,a),Dm(r,c,uz(s,a))+Dr(r,hr,c,hc,uz(s,a)) if 0 <= uq(s,a) else Dm(r,c,uz(s,a))-Dr(r,hr,c,hc,uz(s,a))) for a in range(20))
def RB(s: Nat, r: Real, hr: Real, c: Real, hc: Real) -> Real:
    return sqrt(Dm(r,c,Bc(s))+Dr(r,hr,c,hc,Bc(s)))+sqrt(Ba(s)**2+Bb(s)**2)
def fin(r: Real, hr: Real, g: Real, hg: Real, G: Real, U: Real, b: Real, e: Real, V: Real, M: Real, xi: Real, ga2: Real) -> Real:
    y = (r+hr)*3.125+1/xi-37.5
    T = r*V+hr*abs(V)+1+max(y,exp(-0.96*M)*y)
    S = e-0.00000001-0.5001*G+2*(abs(g)*U-hg*abs(U))+1/b
    h2 = 2*abs(g)*hg+hg*hg
    return min(min(xi-0.00001,ga2-(g*g+h2)),r*S-hr*abs(S)-1-(g*g*T+h2*abs(T)))
def cell(s: Nat, r: Real, hr: Real, c: Real, hc: Real, V: Real, M: Real, w: Real, ga2: Real) -> Real:
    @table(28)
    def E(a: Nat) -> Real:
        return exp(-gb(s,a)*Dm(r,c,gz(s,a)))
    @table(28)
    def F(a: Nat) -> Real:
        return E(a)*(exp(abs(gb(s,a))*Dr(r,hr,c,hc,gz(s,a)))-1)
    g = sum(ga(s,a)*E(a) for a in range(28))
    hg = sum(abs(ga(s,a))*F(a) for a in range(28))
    gr = abs(sum(ga(s,a)*gb(s,a)*(E(a)*(r-gz(s,a)*c)) for a in range(28)))+sum(abs(ga(s,a)*gb(s,a))*((abs(E(a))+F(a))*(hr+abs(gz(s,a))*hc)+F(a)*abs(r-gz(s,a)*c)) for a in range(28))
    gt = abs(sum(ga(s,a)*gb(s,a)*gz(s,a)*E(a) for a in range(28)))+sum(abs(ga(s,a)*gb(s,a)*gz(s,a))*F(a) for a in range(28))
    return fin(r,hr,g,hg,4*(gr**2+(1-c*c+2*abs(c)*hc)*gt**2),Ulo(s,r,hr,c,hc,w),RB(s,r,hr,c,hc),eps(s),V+Kf(w+w,0),M,pCell(2*s+1,r,hr,c,hc),ga2)
def hcos(t: Real, h: Real) -> Real:
    return abs(sin(t))*h+h**2/2
def cellT(s: Nat, r: Real, hr: Real, t: Real, ht: Real, V: Real, M: Real, w: Real) -> Real:
    return cell(s,r,hr,cos(t),hcos(t,ht),V,M,w,pCell(2*s,r,hr,cos(t),hcos(t,ht)))
def rm(i: Nat) -> Real:
    return (dR(i)+dR(i+1))/2
def rh(i: Nat) -> Real:
    return (dR(i+1)-dR(i))/2
def tm(i: Nat, j: Nat) -> Real:
    return ctr(pi/2,pi/2,nT(i),j)
def th(i: Nat) -> Real:
    return hw(pi/2,nT(i))
assert all(0 <= Zc(a) and Zc(a) <= 9 for a in range(56))
assert all(abs(ga(s,a)) <= 10 and abs(gz(s,a)) <= 100 and 0.0001 <= gb(s,a) and gb(s,a) <= 100000 for s in range(2) for a in range(28))
assert all(0.000001 <= eps(s) for s in range(2))
assert dR(0) <= 0 and 10000000 <= dR(nR())
assert all(all(0 <= vSec(s,rm(i),rh(i),tm(i,j),th(i),ctr(0,pi,nP(i),k),hw(pi,nP(i)),dV(s,i,j),dM(s,i,j)) or all(0 <= vSec(s,rm(i),rh(i),tm(i,j),th(i),ctr(ctr(0,pi,nP(i),k),hw(pi,nP(i)),3,u),hw(hw(pi,nP(i)),3),dV(s,i,j),dM(s,i,j)) or all(0 <= vSec(s,rm(i),rh(i),tm(i,j),th(i),ctr(ctr(ctr(0,pi,nP(i),k),hw(pi,nP(i)),3,u),hw(hw(pi,nP(i)),3),3,v),hw(hw(hw(pi,nP(i)),3),3),dV(s,i,j),dM(s,i,j)) for v in range(4)) for u in range(4)) for k in range(nP(i)+1)) and all(0 <= cellT(s,ctr(rm(i),rh(i),nS(s,i,j,0),k),hw(rh(i),nS(s,i,j,0)),ctr(tm(i,j),th(i),nS(s,i,j,1),l),hw(th(i),nS(s,i,j,1)),dV(s,i,j),dM(s,i,j),exp(dW(s,i,j))) for k in range(nS(s,i,j,0)+1) for l in range(nS(s,i,j,1)+1)) for s in range(2) for i in range(nR()) for j in range(nT(i)+1))

def dD(s: Nat, m: Nat, a: Nat, b: Nat) -> Real: ...
def dL(s: Nat, m: Nat, k: Nat, a: Nat) -> Real: ...
@table(2,14,196,196)
def XD(s: Nat, m: Nat, a: Nat, j: Nat) -> Real:
    return sum(Mt(2*s+1,m,a,b)*dD(s,m,b,j) for b in range(196))
@table(2,14,196,196)
def Big(s: Nat, m: Nat, i: Nat, j: Nat) -> Real:
    return 2*dD(s,m,i,j)-sum(dD(s,m,a,i)*XD(s,m,a,j) for a in range(196))+sum(dL(s,m,k,i)*dL(s,m,k,j) for k in range(12))-(2.5*real(14-(m+i//14+i%14)) if i == j else 0)
def Cost(s: Nat, m: Nat) -> Real:
    return sum(dL(s,m,k,a)*Mt(2*s,m,a,b)*dL(s,m,k,b) for k in range(12) for a in range(196) for b in range(196))
def CostAll(s: Nat) -> Real:
    return sum(Cost(s,(m-13)+(13-m)) for m in range(27))
assert all(psd(196, lambda i, j: Big(s,m,i,j)) for s in range(2) for m in range(14))

def Rep(s: Nat) -> Real:
    return sum(Zc(a)/sqrt((Ha(s)-Xa(a))**2+(Hb(s)-Xb(a))**2+(Hc(s)-Xc(a))**2) for a in range(56))
def Tot(s: Nat) -> Real:
    return 2.0002*CostAll(s)+(Rep(1-s)-Rep(s)+216*eps(s)+sum(uq(s,a)*Kb(uv(s,a)+uv(s,b),(uz(s,a)-uz(s,b))**2)*uq(s,b) for a in range(20) for b in range(20)))
assert all(0.00001 <= pLow(s,0,0.000001,ctr(0,1,199,k),hw(1,199)) for s in range(4) for k in range(200))

assert show(Tot(0)) < 11.2556
assert show(Tot(1)) < 11.73744
```

The certificate's arrays, by value or by size: nR = 550; dR: 551; nT: 550; nP: 550; ga: 2 × 28; gz: 2 × 28; gb: 2 × 28; uq: 2 × 20; uz: 2 × 20; ul: 2 × 20; eps = [0.00010528503221910667, 0.00021950151229891625]; dV: 2 × 550 × 256; dM: 2 × 550 × 256; dW: 2 × 550 × 256; nS: 2 × 550 × 256 × 2; dD: 2 × 14 × 196 × 196; dL: 2 × 14 × 12 × 196; dPc: 4 × 21 × 15 × 2.

The calls to `show` printed:

```text
[11.25537216130729597688331 +/- 4.79e-18]
[11.73738775443273206245642 +/- 1.13e-17]
```

## Proof

Comments that start with `-->` or `/->` are Lean's own output: what is new in the first goal and its hypotheses before the next tactic, apart from very long entries. In them, … is a subterm that hasn't changed since that goal or hypothesis was last shown.

```lean
-- Left out here: 1173 repetitive declarations (Config, unit, unitOf, …, add_spins).
section
noncomputable section
namespace W
open QM Finset Numerics
def YY (m : ℤ) (i : ℕ) := solidHarmonic (m.natAbs+i) m
@[fun_prop] lemma cYY (m i) : Continuous (YY m i) := by unfold YY; exact Tempered.continuous (by fun_prop)
lemma mm (m : ℤ) (i : ℕ) : m ∈ Icc (-(m.natAbs+i:ℕ):ℤ) (m.natAbs+i:ℕ) := by rw [mem_Icc]; omega
lemma Yrec (m i) (x : Space) (h : ‖x‖ = 1) : x 2*YY m i x = aUp m.natAbs i*YY m (i+1) x+aDn m.natAbs i*YY m (i-1) x := by
  obtain ⟨c,e⟩ : ∃ c, ∀ i, YY m i x = Nn m.natAbs i*(legendreFactor m.natAbs (x 2) 1 i*c) := ⟨((if 0 ≤ m then 1 else -Complex.I) * (x 0 + x 1 * Complex.I) ^ m.natAbs).re, fun i => by
    --> ⊢ YY m i x = Nn m.natAbs i * (legendreFactor m.natAbs (x.ofLp 2) 1 i * ((if 0 ≤ m then 1 else -Complex.I) * (↑(x.ofLp 0) + ↑(x.ofLp 1) * Complex.I) ^ m.natAbs).re)
    simp only [YY,solidHarmonic,h,one_pow,Nat.add_sub_cancel_left,Nn,Int.natAbs_eq_zero] <;> rfl⟩
  simp only [e]; generalize m.natAbs = n
  --> n : ℕ
  --> ⊢ x.ofLp 2 * (Nn n i * (legendreFactor n (x.ofLp 2) 1 i * c)) = aUp n i * (Nn n (i + 1) * (legendreFactor n (x.ofLp 2) 1 (i + 1) * c)) + aDn n i * (Nn n (i - 1) * (legendreFactor n (x.ofLp 2) 1 (i - 1) * c))
  have p i : Nn n i ≠ 0 := by unfold Nn; /-> ⊢ √((2 * ↑(n + i) + 1) * ↑i.factorial / ((if n = 0 then 4 else 2) * Real.pi * ↑(n + i + n).factorial)) ≠ 0 -/ split_ifs <;> positivity
  rcases i with _|i
  --> ⊢ x.ofLp 2 * (Nn n 0 * (legendreFactor n (x.ofLp 2) 1 0 * c)) = aUp n 0 * (Nn n (0 + 1) * (legendreFactor n (x.ofLp 2) 1 (0 + 1) * c)) + aDn n 0 * (Nn n (0 - 1) * (legendreFactor n (x.ofLp 2) 1 (0 - 1) * c))
  · have := p 1
    --> this : Nn n 1 ≠ 0
    simp [aUp,aDn,legendreFactor]; /-> ⊢ x.ofLp 2 * (Nn n 0 * ((∏ i ∈ range n, (2 * ↑i + 1)) * c)) = (2 * ↑n + 1)⁻¹ * Nn n 0 / Nn n 1 * (Nn n 1 * (((2 * ↑n + 1) * x.ofLp 2 * ∏ i ∈ range n, (2 * ↑i + 1)) * c)) -/ field_simp
  --> ⊢ x.ofLp 2 * … = aUp n (i + 1) * (Nn n (i + 1 + 1) * (legendreFactor n (x.ofLp 2) 1 (i + 1 + 1) * c)) + aDn n (i + 1) * (Nn n (i + 1 - 1) * (legendreFactor n (x.ofLp 2) 1 (i + 1 - 1) * c))
  · have := p i; have := p (i+1+1)
    --> this✝ : Nn n i ≠ 0;  this : Nn n (i + 1 + 1) ≠ 0
    simp [aUp,aDn,legendreFactor]; field_simp; /-> ⊢ x.ofLp 2 * Nn n (i + 1) * … * c * (2 * (↑i + 1 + ↑n) + 1) * (↑i + 2) = Nn n (i + 1) * c * ((↑i + 1 + 1) * (x.ofLp 2 * legendreFactor n (x.ofLp 2) 1 (i + 1) * (2 * (↑i + ↑n) + 3) - (↑i + 2 * ↑n + 1) * legendreFactor n (x.ofLp 2) 1 i) + legendreFactor n (x.ofLp 2) 1 i * (↑i + 2) * (↑i + 1 + 2 * ↑n)) -/ ring
lemma ang (m m' p i j) : ∫ x, x 2^p*(YY m i x*YY m' j x) ∂solidAngle = if m = m' then Ang m.natAbs p i j else 0 := by
  induction p generalizing i with
  | zero =>
    --> ⊢ ∫ (x : Space), x.ofLp 2 ^ 0 * (YY m i x * YY m' j x) ∂solidAngle = if m = m' then Ang m.natAbs 0 i j else 0
    simp only [pow_zero,one_mul,YY]; rw [solidHarmonic_orthonormal (mm _ _) (mm _ _),Ang]
    --> ⊢ (if m.natAbs + i = m'.natAbs + j ∧ m = m' then 1 else 0) = if m = m' then if 0 = 0 then if i = j then 1 else 0 else aUp m.natAbs i * Ang m.natAbs (0 - 1) (i + 1) j + aDn m.natAbs i * Ang m.natAbs (0 - 1) (i - 1) j else 0
    by_cases h : m = m' <;> simp [h]
  | succ p ih =>
    --> ih : ∀ (i : ℕ), ∫ (x : Space), x.ofLp 2 ^ p * (YY m i x * YY m' j x) ∂solidAngle = if m = m' then Ang m.natAbs p i j else 0
    --> ⊢ ∫ (x : Space), x.ofLp 2 ^ (p + 1) * (YY m i x * YY m' j x) ∂solidAngle = if m = m' then Ang m.natAbs (p + 1) i j else 0
    rw [solidAngle_congr (g:=fun x => aUp m.natAbs i*(x 2^p*(YY m (i+1) x*YY m' j x))+aDn m.natAbs i*(x 2^p*(YY m (i-1) x*YY m' j x))) fun x h => by linear_combination x 2^p*YY m' j x*Yrec m i x h]
    --> ⊢ ∫ (ω : Space), aUp m.natAbs i * (ω.ofLp 2 ^ p * (YY m (i + 1) ω * YY m' j ω)) + aDn m.natAbs i * (ω.ofLp 2 ^ p * (YY m (i - 1) ω * YY m' j ω)) ∂solidAngle = …
    rw [integral_add (integrable_solidAngle (by fun_prop)) (integrable_solidAngle (by fun_prop)),integral_const_mul,integral_const_mul,ih,ih,Ang.eq_1 _ (p+1)]
    --> ⊢ ((aUp m.natAbs i * if m = m' then Ang m.natAbs p (i + 1) j else 0) + aDn m.natAbs i * if m = m' then Ang m.natAbs p (i - 1) j else 0) = if m = m' then if p + 1 = 0 then if i = j then 1 else 0 else aUp m.natAbs i * Ang m.natAbs (p + 1 - 1) (i + 1) j + aDn m.natAbs i * Ang m.natAbs (p + 1 - 1) (i - 1) j else 0
    by_cases h : m = m' <;> simp [h]
def SS (m : ℤ) (a : ℕ) := sturmian 2.5 (m.natAbs+a/14,m,a%14)
@[fun_prop] lemma tSS (m a) : Trial (SS m a) := trial_sturmian (n:=m.natAbs+a+15) (by norm_num) (by
  --> ⊢ (m.natAbs + a / 14, m, a % 14) ∈ hydrogenShells (m.natAbs + a + 15)
  simp only [hydrogenShells,mem_filter,mem_product,mem_range,mem_Icc]; /-> ⊢ (m.natAbs + a / 14 < m.natAbs + a + 15 ∧ (-↑(m.natAbs + a + 15) ≤ m ∧ m ≤ ↑(m.natAbs + a + 15)) ∧ a % 14 < m.natAbs + a + 15) ∧ m.natAbs ≤ m.natAbs + a / 14 ∧ a % 14 + (m.natAbs + a / 14) < m.natAbs + a + 15 -/ omega)
def cs (x : Space) := x 2/‖x‖
lemma csb (x) : |cs x| ≤ 1 := by
  rw [cs,abs_div,abs_norm]; exact div_le_one_of_le₀ (PiLp.norm_apply_le x 2) (norm_nonneg _)
def mono (k p : ℕ) (x : Space) := Real.exp (-‖x‖/2)^k*cs x^p
@[fun_prop] lemma smono (k p) : Slow (mono k p) := by
  have a : Slow cs := Slow.of_bounded (by unfold cs; fun_prop) 1 csb
  have b : Tempered fun x : Space => Real.exp (-‖x‖/2) := Tempered.exp (by fun_prop) 0 fun x => by linarith [norm_nonneg x]
  exact (b.slow.pow k).mul (a.pow p)
def PF (s : ℕ) (x : Space) := ∑ p ∈ range 15, ∑ k ∈ range 21, Pc s k p*mono k p x
@[fun_prop] lemma sPF (s) : Slow (PF s) := by unfold PF; /-> ⊢ Slow fun x => ∑ p ∈ range 15, ∑ k ∈ range 21, Pc s k p * mono k p x -/ fun_prop
def HI (f : ℝ → ℝ) (v : ℝ) := IntegrableOn f (Set.Ioi 0) ∧ ∫ r in Set.Ioi 0, f r = v
lemma HI.sum {f : ℕ → ℝ → ℝ} {v : ℕ → ℝ} (n) (c : ℕ → ℝ) (h : ∀ i, HI (f i) (v i)) : HI (fun r => ∑ i ∈ range n, c i*f i r) (∑ i ∈ range n, c i*v i) :=
  ⟨integrable_finsetSum _ fun i _ => (h i).1.const_mul _, by
    --> ⊢ ∫ (r : ℝ) in Set.Ioi 0, (fun r => ∑ i ∈ range n, c i * f i r) r = ∑ i ∈ range n, c i * v i
    rw [integral_finsetSum _ fun i _ => (h i).1.const_mul _]; /-> ⊢ ∑ i ∈ range n, ∫ (a : ℝ) in Set.Ioi 0, c i * f i a = ∑ i ∈ range n, c i * v i -/ simp only [integral_const_mul,(h _).2]⟩
lemma HI0 (k d : ℕ) : HI (fun r => r^d*(Real.exp (-r/2)^k*Real.exp (-2.5*r)^2)) (d.factorial/(5+(k:ℝ)/2)^(d+1)) := by
  have e (r:ℝ) : Real.exp (-r/2)^k*Real.exp (-2.5*r)^2 = Real.exp (-((5+(k:ℝ)/2)*r)) := by
    simp only [← Real.exp_nat_mul,← Real.exp_add]; congr 1; push_cast; /-> ⊢ ↑k * (-r / 2) + 2 * (-2.5 * r) = -((5 + ↑k / 2) * r) -/ ring
  have h := Real.integral_rpow_mul_exp_neg_mul_Ioi (a:=d+1) (r:=5+(k:ℝ)/2) (by positivity) (by positivity)
  --> h : ∫ (t : ℝ) in Set.Ioi 0, t ^ (↑d + 1 - 1) * Real.exp (-((5 + ↑k / 2) * t)) = (1 / (5 + ↑k / 2)) ^ (↑d + 1) * Real.Gamma (↑d + 1)
  rw [Real.Gamma_nat_eq_factorial,add_sub_cancel_right,← Nat.cast_succ] at h
  --> h : ∫ (t : ℝ) in Set.Ioi 0, t ^ ↑d * Real.exp (-((5 + ↑k / 2) * t)) = (1 / (5 + ↑k / 2)) ^ ↑d.succ * ↑d.factorial
  simp only [Real.rpow_natCast] at h
  --> h : ∫ (t : ℝ) in Set.Ioi 0, t ^ d * Real.exp (-((5 + ↑k / 2) * t)) = (1 / (5 + ↑k / 2)) ^ d.succ * ↑d.factorial
  simp only [e]
  --> ⊢ HI (fun r => r ^ d * Real.exp (-((5 + ↑k / 2) * r))) (↑d.factorial / (5 + ↑k / 2) ^ (d + 1))
  exact ⟨Integrable.of_integral_ne_zero (by rw [h]; positivity), by rw [h,one_div_pow]; /-> ⊢ 1 / (5 + ↑k / 2) ^ d.succ * ↑d.factorial = ↑d.factorial / (5 + ↑k / 2) ^ (d + 1) -/ simp [div_eq_inv_mul]⟩
lemma mat (s m m' a b) : ∫ x, PF s x*‖x‖^(s%2)*(SS m a x/‖x‖*(SS m' b x/‖x‖)) = if m = m' then Mt s m.natAbs a b else 0 := by
  rw [integral_radius_solidAngle (by fun_prop)]
  --> ⊢ ∫ (r : ℝ) in Set.Ioi 0, r ^ 2 * ∫ (ω : Space), PF s (r • ω) * ‖r • ω‖ ^ (s % 2) * (SS m a (r • ω) / ‖r • ω‖ * (SS m' b (r • ω) / ‖r • ω‖)) ∂solidAngle = …
  let R := fun (m:ℤ) a r => ∑ u ∈ range (a%14+1), Lc (m.natAbs+a/14) (a%14) u*r^(m.natAbs+a/14+u)*Real.exp (-2.5*r)
  have e m a r (hr : 0 < r) (x : Space) (h : ‖x‖ = 1) : SS m a (r • x) = R m a r*YY m (a/14) x := by
    simp only [SS,sturmian,timesHarmonic,norm_smul_of_nonneg hr.le,h,mul_one,inv_smul_smul₀ hr.ne',YY]
    --> ⊢ radialSturmian 2.5 (m.natAbs + a / 14) (a % 14) r * solidHarmonic (m.natAbs + a / 14) m x = R m a r * solidHarmonic (m.natAbs + a / 14) m x
    congr 1
    --> ⊢ radialSturmian 2.5 (m.natAbs + a / 14) (a % 14) r = R m a r
    simp only [radialSturmian,laguerre,R,mul_sum,sum_mul,Lc,show (2:ℝ)*2.5=5 by norm_num]
    refine sum_congr rfl fun u _ => ?_
    --> u : ℕ;  x✝ : u ∈ range (a % 14 + 1)  ⊢ (long)
    push_cast; ring
  have e2 r (hr : r ∈ Set.Ioi (0:ℝ)) : r^2*∫ x, PF s (r • x)*‖r • x‖^(s%2)*(SS m a (r • x)/‖r • x‖*(SS m' b (r • x)/‖r • x‖)) ∂solidAngle =
      R m a r*(R m' b r*∑ p ∈ range 15, (∑ k ∈ range 21, Pc s k p*Real.exp (-r/2)^k*r^(s%2))*if m = m' then Ang m.natAbs p (a/14) (b/14) else 0) := by
    have hr : 0 < r := hr
    simp only [← ang,← integral_const_mul]
    --> ⊢ ∫ (a_1 : Space), r ^ 2 * (PF s (r • a_1) * ‖r • a_1‖ ^ (s % 2) * (SS m a (r • a_1) / ‖r • a_1‖ * (SS m' b (r • a_1) / ‖r • a_1‖))) ∂solidAngle = R m a r * (R m' b r * ∑ x ∈ range 15, ∫ (a_1 : Space), (∑ k ∈ range 21, Pc s k x * Real.exp (-r / 2) ^ k * r ^ (s % 2)) * (a_1.ofLp 2 ^ x * (YY m (a / 14) a_1 * YY m' (b / 14) a_1)) ∂solidAngle)
    rw [← integral_finsetSum _ fun p _ => integrable_solidAngle (by fun_prop)]
    --> ⊢ … = R m a r * (R m' b r * ∫ (a_1 : Space), ∑ i ∈ range 15, (∑ k ∈ range 21, Pc s k i * Real.exp (-r / 2) ^ k * r ^ (s % 2)) * (a_1.ofLp 2 ^ i * …) ∂solidAngle)
    simp only [← integral_const_mul]
    --> ⊢ … = ∫ (a_1 : Space), R m a r * (R m' b r * …) ∂solidAngle
    refine solidAngle_congr fun x h => ?_
    --> x : Space;  h : ‖x‖ = 1
    --> ⊢ r ^ 2 * (PF s (r • x) * ‖r • x‖ ^ (s % 2) * (SS m a (r • x) / ‖r • x‖ * (SS m' b (r • x) / ‖r • x‖))) = R m a r * (R m' b r * ∑ i ∈ range 15, … * (x.ofLp 2 ^ i * (YY m (a / 14) x * YY m' (b / 14) x)))
    simp only [e _ _ r hr x h,PF,mono,cs,norm_smul_of_nonneg hr.le,h,mul_one,PiLp.smul_apply,smul_eq_mul,mul_div_cancel_left₀ _ hr.ne']
    --> ⊢ r ^ 2 * ((∑ x_1 ∈ range 15, ∑ x_2 ∈ range 21, Pc s x_2 x_1 * (Real.exp (-r / 2) ^ x_2 * x.ofLp 2 ^ x_1)) * r ^ (s % 2) * (R m a r * YY m (a / 14) x / r * (R m' b r * YY m' (b / 14) x / r))) = …
    generalize R m a r = A; generalize R m' b r = B
    --> A B : ℝ  ⊢ r ^ 2 * (… * (A * YY m (a / 14) x / r * (B * YY m' (b / 14) x / r))) = A * (B * …)
    simp only [sum_mul,mul_sum]
    --> ⊢ ∑ x_1 ∈ range 15, ∑ i ∈ range 21, r ^ 2 * (Pc s i x_1 * (Real.exp (-r / 2) ^ i * x.ofLp 2 ^ x_1) * r ^ (s % 2) * …) = ∑ x_1 ∈ range 15, ∑ i ∈ range 21, A * (B * (Pc s i x_1 * Real.exp (-r / 2) ^ i * r ^ (s % 2) * (x.ofLp 2 ^ x_1 * …)))
    refine sum_congr rfl fun _ _ => sum_congr rfl fun _ _ => ?_
    --> x✝² : x✝³ ∈ range 15;  x✝ : x✝¹ ∈ range 21
    --> ⊢ r ^ 2 * (Pc s x✝¹ x✝³ * (Real.exp (-r / 2) ^ x✝¹ * x.ofLp 2 ^ x✝³) * r ^ (s % 2) * …) = A * (B * (Pc s x✝¹ x✝³ * Real.exp (-r / 2) ^ x✝¹ * r ^ (s % 2) * (x.ofLp 2 ^ x✝³ * …)))
    field_simp
  rw [setIntegral_congr_fun measurableSet_Ioi e2]
  --> ⊢ ∫ (x : ℝ) in Set.Ioi 0, R m a x * (R m' b x * ∑ p ∈ range 15, (∑ k ∈ range 21, Pc s k p * Real.exp (-x / 2) ^ k * x ^ (s % 2)) * if m = m' then Ang m.natAbs p (a / 14) (b / 14) else 0) ∂volume = …
  split_ifs with h
  swap; /-> h : ¬m = m'  ⊢ ∫ (x : ℝ) in Set.Ioi 0, R m a x * (R m' b x * ∑ x_1 ∈ range 15, (∑ k ∈ range 21, Pc s k x_1 * Real.exp (-x / 2) ^ k * x ^ (s % 2)) * 0) ∂volume = 0 -/ simp
  --> h : m = m'
  --> ⊢ ∫ (x : ℝ) in Set.Ioi 0, R m a x * (R m' b x * ∑ x_1 ∈ range 15, (∑ k ∈ range 21, Pc s k x_1 * Real.exp (-x / 2) ^ k * x ^ (s % 2)) * Ang m.natAbs x_1 (a / 14) (b / 14)) ∂volume = Mt s m.natAbs a b
  subst h
  --> e2 : ∀ r ∈ Set.Ioi 0, r ^ 2 * ∫ (x : Space), PF s (r • x) * ‖r • x‖ ^ (s % 2) * (SS m a (r • x) / ‖r • x‖ * (SS m b (r • x) / ‖r • x‖)) ∂solidAngle = R m a r * (R m b r * ∑ p ∈ range 15, … * if m = m then Ang m.natAbs p (a / 14) (b / 14) else 0)
  --> ⊢ ∫ (x : ℝ) in Set.Ioi 0, R m a x * (R m b x * …) ∂volume = Mt s m.natAbs a b
  have H := (HI.sum (a%14+1) (Lc (m.natAbs+a/14) (a%14)) fun u => HI.sum (b%14+1) (Lc (m.natAbs+b/14) (b%14)) fun v => HI.sum 15 (fun p => Ang m.natAbs p (a/14) (b/14)) fun p => HI.sum 21 (fun k => Pc s k p) fun k => HI0 k (m.natAbs+a/14+(m.natAbs+b/14)+(u+v+s%2))).2
  refine Eq.trans ?_ (H.trans (by simp only [Mt,Wm,Mom,AngT] <;> rfl))
  --> ⊢ … = ∫ (r : ℝ) in Set.Ioi 0, (fun r => ∑ i ∈ range (a % 14 + 1), Lc (m.natAbs + a / 14) (a % 14) i * ∑ i_1 ∈ range (b % 14 + 1), Lc (m.natAbs + b / 14) (b % 14) i_1 * ∑ i_2 ∈ range 15, Ang m.natAbs i_2 (a / 14) (b / 14) * ∑ i_3 ∈ range 21, Pc s i_3 i_2 * (r ^ (m.natAbs + a / 14 + (m.natAbs + b / 14) + (i + i_1 + s % 2)) * (Real.exp (-r / 2) ^ i_3 * Real.exp (-2.5 * r) ^ 2))) r
  congr 1; funext r
  --> r : ℝ
  --> ⊢ R m a r * (R m b r * ∑ x ∈ range 15, (∑ k ∈ range 21, Pc s k x * Real.exp (-r / 2) ^ k * r ^ (s % 2)) * Ang m.natAbs x (a / 14) (b / 14)) = …
  simp only [R]
  --> ⊢ (∑ u ∈ range (a % 14 + 1), Lc (m.natAbs + a / 14) (a % 14) u * r ^ (m.natAbs + a / 14 + u) * Real.exp (-2.5 * r)) * ((∑ u ∈ range (b % 14 + 1), Lc (m.natAbs + b / 14) (b % 14) u * r ^ (m.natAbs + b / 14 + u) * Real.exp (-2.5 * r)) * …) = …
  rw [sum_mul]; refine sum_congr rfl fun u _ => ?_
  --> u : ℕ;  x✝ : u ∈ range (a % 14 + 1)
  --> ⊢ … * … = Lc (m.natAbs + a / 14) (a % 14) u * ∑ i ∈ range (b % 14 + 1), Lc (m.natAbs + b / 14) (b % 14) i * ∑ i_1 ∈ range 15, Ang m.natAbs i_1 (a / 14) (b / 14) * ∑ i_2 ∈ range 21, Pc s i_2 i_1 * (r ^ (… + (u + i + s % 2)) * (Real.exp (-r / 2) ^ i_2 * Real.exp (-2.5 * r) ^ 2))
  rw [sum_mul,mul_sum,mul_sum]; refine sum_congr rfl fun v _ => ?_
  --> v : ℕ;  x✝ : v ∈ range (b % 14 + 1)
  --> ⊢ … * (Lc (m.natAbs + b / 14) (b % 14) v * r ^ (m.natAbs + b / 14 + v) * Real.exp (-2.5 * r) * …) = Lc (m.natAbs + a / 14) (a % 14) u * (Lc (m.natAbs + b / 14) (b % 14) v * ∑ i ∈ range 15, Ang m.natAbs i (a / 14) (b / 14) * ∑ i_1 ∈ range 21, Pc s i_1 i * (r ^ (… + (u + v + s % 2)) * (Real.exp (-r / 2) ^ i_1 * Real.exp (-2.5 * r) ^ 2)))
  simp only [sum_mul,mul_sum]
  --> ⊢ ∑ x ∈ range 15, ∑ i ∈ range 21, … * (… * (Pc s i x * Real.exp (-r / 2) ^ i * r ^ (s % 2) * Ang m.natAbs x (a / 14) (b / 14))) = ∑ x ∈ range 15, ∑ i ∈ range 21, Lc (m.natAbs + a / 14) (a % 14) u * (Lc (m.natAbs + b / 14) (b % 14) v * (Ang m.natAbs x (a / 14) (b / 14) * (Pc s i x * (… * (Real.exp (-r / 2) ^ i * Real.exp (-2.5 * r) ^ 2)))))
  refine sum_congr rfl fun _ _ => sum_congr rfl fun _ _ => ?_
  --> x✝² : x✝³ ∈ range 15;  x✝ : x✝¹ ∈ range 21
  --> ⊢ … * (… * (Pc s x✝¹ x✝³ * Real.exp (-r / 2) ^ x✝¹ * r ^ (s % 2) * Ang m.natAbs x✝³ (a / 14) (b / 14))) = Lc (m.natAbs + a / 14) (a % 14) u * (Lc (m.natAbs + b / 14) (b % 14) v * (Ang m.natAbs x✝³ (a / 14) (b / 14) * (Pc s x✝¹ x✝³ * (… * (Real.exp (-r / 2) ^ x✝¹ * Real.exp (-2.5 * r) ^ 2)))))
  ring
lemma mat2 (s) (t : Finset ℤ) (c : ℤ → ℕ → ℝ) : ∫ x, PF s x*‖x‖^(s%2)*((∑ m ∈ t, ∑ a ∈ range 196, c m a*SS m a x)/‖x‖)^2 = ∑ m ∈ t, ∑ a ∈ range 196, ∑ b ∈ range 196, c m a*Mt s m.natAbs a b*c m b := by
  generalize range 196 = I
  --> I : Finset ℕ
  --> ⊢ ∫ (x : Space), PF s x * ‖x‖ ^ (s % 2) * ((∑ m ∈ t, ∑ a ∈ I, c m a * SS m a x) / ‖x‖) ^ 2 = ∑ m ∈ t, ∑ a ∈ I, ∑ b ∈ I, c m a * Mt s m.natAbs a b * c m b
  have e x : PF s x*‖x‖^(s%2)*((∑ m ∈ t, ∑ a ∈ I, c m a*SS m a x)/‖x‖)^2 = ∑ p ∈ (t ×ˢ I) ×ˢ (t ×ˢ I), c p.1.1 p.1.2*(PF s x*‖x‖^(s%2)*(SS p.1.1 p.1.2 x/‖x‖*(SS p.2.1 p.2.2 x/‖x‖)))*c p.2.1 p.2.2 := by
    rw [sum_product,← sum_product' t I,sum_div,sq,sum_mul_sum]; simp only [mul_sum]
    --> ⊢ ∑ x_1 ∈ t ×ˢ I, ∑ i ∈ t ×ˢ I, PF s x * ‖x‖ ^ (s % 2) * (c x_1.1 x_1.2 * SS x_1.1 x_1.2 x / ‖x‖ * (c i.1 i.2 * SS i.1 i.2 x / ‖x‖)) = ∑ x_1 ∈ t ×ˢ I, ∑ x_2 ∈ t ×ˢ I, c x_1.1 x_1.2 * (PF s x * ‖x‖ ^ (s % 2) * (SS x_1.1 x_1.2 x / ‖x‖ * (SS x_2.1 x_2.2 x / ‖x‖))) * c x_2.1 x_2.2
    exact sum_congr rfl fun _ _ => sum_congr rfl fun _ _ => by ring
  simp only [e]; rw [integral_finsetSum _ (by intros; /-> i✝ : (ℤ × ℕ) × ℤ × ℕ;  a✝ : i✝ ∈ (t ×ˢ I) ×ˢ t ×ˢ I  ⊢ Integrable (fun x => c i✝.1.1 i✝.1.2 * (PF s x * ‖x‖ ^ (s % 2) * (SS i✝.1.1 i✝.1.2 x / ‖x‖ * (SS i✝.2.1 i✝.2.2 x / ‖x‖))) * c i✝.2.1 i✝.2.2) volume -/ fun_prop)]
  --> ⊢ ∑ i ∈ (t ×ˢ I) ×ˢ t ×ˢ I, ∫ (a : Space), c i.1.1 i.1.2 * (PF s a * ‖a‖ ^ (s % 2) * (SS i.1.1 i.1.2 a / ‖a‖ * (SS i.2.1 i.2.2 a / ‖a‖))) * c i.2.1 i.2.2 = …
  simp only [integral_mul_const,integral_const_mul,mat,sum_product]
  --> ⊢ ∑ x ∈ t, ∑ x_1 ∈ I, ∑ x_2 ∈ t, ∑ x_3 ∈ I, (c x x_1 * if x = x_2 then Mt s x.natAbs x_1 x_3 else 0) * c x_2 x_3 = …
  refine sum_congr rfl fun m hm => sum_congr rfl fun _ _ => ?_
  --> m : ℤ;  hm : m ∈ t;  x✝ : x✝¹ ∈ I
  --> ⊢ ∑ x ∈ t, ∑ x_1 ∈ I, (c m x✝¹ * if m = x then Mt s m.natAbs x✝¹ x_1 else 0) * c x x_1 = ∑ b ∈ I, c m x✝¹ * Mt s m.natAbs x✝¹ b * c m b
  simp [hm]
end W
end
end

-- Module Bump
section
noncomputable section
namespace W
open QM Finset
def bt (r : ℝ) := min (r/0.9) 1
def bm (r : ℝ) := (1-bt r^2)^2
def bd (r : ℝ) := -4*bt r*(1-bt r^2)/0.9
def bj (r : ℝ) := 0.06*(1-bt r)^3*(8+9*bt r+3*bt r^2)
def be (r : ℝ) := (4*bt r-3*bt r^3)/max r 0.9
lemma dbt (p p' : ℝ → ℝ) (h : ∀ t, HasDerivAt p (p' t) t) (h1 : p' 1 = 0) {r : ℝ} (hr : r ≠ 0.9) : HasDerivAt (fun r => p (bt r)) (p' (bt r)/0.9) r := by
  rcases hr.lt_or_gt with q|q
  --> q : r < 0.9
  · have : HasDerivAt bt (1/0.9) r := ((hasDerivAt_id' r).div_const 0.9).congr_of_eventuallyEq (by
      --> ⊢ bt =ᶠ[nhds r] fun x => x / 0.9
      filter_upwards [gt_mem_nhds q] with s hs; /-> s : ℝ;  hs : s < 0.9  ⊢ bt s = s / 0.9 -/ exact min_eq_left (by norm_num; /-> ⊢ s / (9 / 10) ≤ 1 -/ linarith))
    exact ((h _).comp r this).congr_deriv (by ring)
  --> q : 0.9 < r
  · have : HasDerivAt bt 0 r := (hasDerivAt_const r (1:ℝ)).congr_of_eventuallyEq (by
      --> ⊢ bt =ᶠ[nhds r] fun x => 1
      filter_upwards [lt_mem_nhds q] with s hs; /-> s : ℝ;  hs : 0.9 < s  ⊢ bt s = 1 -/ exact min_eq_right (by norm_num; /-> ⊢ 1 ≤ s / (9 / 10) -/ linarith))
    exact ((h _).comp r this).congr_deriv (by rw [show bt r = 1 from min_eq_right (by norm_num; linarith),h1]; /-> ⊢ 0 * 0 = 0 / 0.9 -/ simp)
lemma dbm {r : ℝ} (hr : r ≠ 0.9) : HasDerivAt bm (bd r) r :=
  dbt (fun t => (1-t^2)^2) (fun t => -4*t*(1-t^2)) (fun t => (((hasDerivAt_pow 2 t).const_sub 1).fun_pow 2).congr_deriv (by norm_num; ring)) (by norm_num) hr
lemma dbj {r : ℝ} (hr : r ≠ 0.9) : HasDerivAt bj (-bm r) r :=
  (dbt (fun t => 0.06*(1-t)^3*(8+9*t+3*t^2)) (fun t => -0.9*(1-t^2)^2) (fun t => (((((hasDerivAt_id' t).const_sub 1).fun_pow 3).const_mul 0.06).fun_mul ((((hasDerivAt_id' t).const_mul 9).const_add 8).fun_add ((hasDerivAt_pow 2 t).const_mul 3))).congr_deriv (by norm_num; ring)) (by norm_num) hr).congr_deriv (by unfold bm; /-> ⊢ -0.9 * (1 - bt r ^ 2) ^ 2 / 0.9 = -(1 - bt r ^ 2) ^ 2 -/ ring)
lemma bjb {r : ℝ} (hr : 0 ≤ r) : 0 ≤ bj r ∧ bj r ≤ 0.48*bm r := by
  have a : 0 ≤ bt r := by unfold bt; /-> ⊢ 0 ≤ min (r / 0.9) 1 -/ positivity
  have b : 0 ≤ 1-bt r := sub_nonneg.2 (min_le_right _ _)
  unfold bj bm
  --> ⊢ 0 ≤ 6e-2 * (1 - bt r) ^ 3 * (8 + 9 * bt r + 3 * bt r ^ 2) ∧ 6e-2 * (1 - bt r) ^ 3 * (8 + 9 * bt r + 3 * bt r ^ 2) ≤ 0.48 * (1 - bt r ^ 2) ^ 2
  refine ⟨by positivity,?_⟩
  --> ⊢ 6e-2 * (1 - bt r) ^ 3 * (8 + 9 * bt r + 3 * bt r ^ 2) ≤ 0.48 * (1 - bt r ^ 2) ^ 2
  have : 0 ≤ (1-bt r)^2*(15*bt r+14*bt r^2+3*bt r^3) := by positivity
  linarith
lemma bump (s : Finset ℕ) (Z : ℕ → ℝ) (R : ℕ → Space) (hZ : ∀ a ∈ s, 0 ≤ Z a) : ∃ χ B : Space → ℝ, Tempered χ ∧ Weight B ∧
    (∀ x, Real.exp (-0.96*∑ a ∈ s, Z a*bm ‖x-R a‖) ≤ χ x^2 ∧ χ x^2 ≤ 1) ∧
    (∀ᵐ x, B x + ∑ a ∈ s, Z a/‖x-R a‖ ≤ ∑ a ∈ s, Z a*be ‖x-R a‖ + (∑ a ∈ s, Z a*bm ‖x-R a‖)^2/2) ∧
    ∀ u, Test u → (∫ x, gradSq (fun x => χ x*u x) x)/2 ≤ ∫ x, (gradSq u x/2+B x*u x^2) := by
  let J := fun x => ∑ a ∈ s, Z a*bj ‖x-R a‖
  have J0 x : 0 ≤ J x := sum_nonneg fun a h => mul_nonneg (hZ a h) (bjb (norm_nonneg _)).1
  have J1 x : J x ≤ 0.48*∑ a ∈ s, Z a*bm ‖x-R a‖ := by
    rw [mul_sum]; /-> ⊢ J x ≤ ∑ i ∈ s, 0.48 * (Z i * bm ‖x - R i‖) -/ exact sum_le_sum fun a h => by nlinarith [hZ a h,(bjb (norm_nonneg (x-R a))).2]
  have tJ : Tempered J := by simp only [J,bj,bt]; /-> ⊢ Tempered fun x => ∑ a ∈ s, Z a * (6e-2 * (1 - min (‖x - R a‖ / 0.9) 1) ^ 3 * (8 + 9 * min (‖x - R a‖ / 0.9) 1 + 3 * min (‖x - R a‖ / 0.9) 1 ^ 2)) -/ fun_prop
  let χ := fun x => Real.exp (-1*J x)
  have tχ : Tempered χ := Tempered.exp ((Tempered.const _).mul tJ) 0 fun x => by linarith [J0 x]
  have bχ x : Real.exp (-0.96*∑ a ∈ s, Z a*bm ‖x-R a‖) ≤ χ x^2 ∧ χ x^2 ≤ 1 := by
    simp only [χ,sq,← Real.exp_add,Real.exp_le_exp,Real.exp_le_one_iff]; /-> ⊢ -0.96 * ∑ a ∈ s, Z a * bm ‖x - R a‖ ≤ -1 * J x + -1 * J x ∧ -1 * J x + -1 * J x ≤ 0 -/ constructor <;> linarith [J0 x,J1 x]
  let F := fun (k : Fin 3) x => ∑ a ∈ s, Z a*(bm ‖x-R a‖/‖x-R a‖*(x-R a) k)
  let D := fun (k : Fin 3) x => ∑ a ∈ s, Z a*(bm ‖x-R a‖/‖x-R a‖+(bd ‖x-R a‖-bm ‖x-R a‖/‖x-R a‖)*((x-R a) k/‖x-R a‖)^2)
  have wd k : WeakDeriv (unit k) (F k) (D k) := WeakDeriv.sum s fun a _ => (WeakDeriv.radial (g:=bm) (g':=bd) (R a) (Set.countable_singleton 0.9) (by unfold bm bt; fun_prop) (fun r _ h => dbm h) (by unfold bm bt; fun_prop) (by unfold bd bt; fun_prop) k).const_mul _
  let M := fun x => ∑ a ∈ s, Z a*bm ‖x-R a‖
  have tM : Tempered M := by simp only [M,bm,bt]; /-> ⊢ Tempered fun x => ∑ a ∈ s, Z a * (1 - min (‖x - R a‖ / 0.9) 1 ^ 2) ^ 2 -/ fun_prop
  have ae : ∀ᵐ x : Space, ∀ a, x ≠ R a ∧ ‖x-R a‖ ≠ 0.9 := ae_all_iff.2 fun a => (volume.ae_ne _).and (by
    --> a : ℕ  ⊢ ∀ᵐ (a_1 : Space), ‖a_1 - R a‖ ≠ 0.9
    filter_upwards [measure_eq_zero_iff_ae_notMem.1 (Measure.addHaar_sphere volume (R a) 0.9)] with x h
    --> x : Space;  h : x ∉ Metric.sphere (R a) 0.9  ⊢ ‖x - R a‖ ≠ 0.9
    simpa using h)
  refine ⟨χ,fun x => (M x^2-∑ k, D k x)/2,tχ,(Weight.sub (tM.pow 2).weight (Weight.sum _ fun k _ => (wd k).2)).div_const _,bχ,?_,fun u hu => ?_⟩
  --> ⊢ ∀ᵐ (x : Space), (fun x => (M x ^ 2 - ∑ k, D k x) / 2) x + ∑ a ∈ s, Z a / ‖x - R a‖ ≤ …
  · filter_upwards [ae] with x h
    --> x : Space;  h : ∀ (a : ℕ), x ≠ R a ∧ ‖x - R a‖ ≠ 0.9
    --> ⊢ (M x ^ 2 - ∑ k, D k x) / 2 + ∑ a ∈ s, Z a / ‖x - R a‖ ≤ …
    suffices ∑ k, D k x = 2*∑ a ∈ s, (Z a/‖x-R a‖-Z a*be ‖x-R a‖) by rw [this,sum_sub_distrib]; simp only [M]; /-> this : ∑ k, D k x = 2 * ∑ a ∈ s, (Z a / ‖x - R a‖ - Z a * be ‖x - R a‖)  ⊢ ((∑ a ∈ s, Z a * bm ‖x - R a‖) ^ 2 - 2 * (∑ x_1 ∈ s, Z x_1 / ‖x - R x_1‖ - ∑ x_1 ∈ s, Z x_1 * be ‖x - R x_1‖)) / 2 + ∑ x_1 ∈ s, Z x_1 / ‖x - R x_1‖ ≤ ∑ x_1 ∈ s, Z x_1 * be ‖x - R x_1‖ + … -/ linarith
    simp only [D]; rw [sum_comm,mul_sum]; refine sum_congr rfl fun a _ => ?_
    --> a : ℕ;  x✝ : a ∈ s
    --> ⊢ ∑ x_1, Z a * (bm ‖x - R a‖ / ‖x - R a‖ + (bd ‖x - R a‖ - bm ‖x - R a‖ / ‖x - R a‖) * ((x - R a).ofLp x_1 / ‖x - R a‖) ^ 2) = 2 * …
    have p := norm_sub_pos_iff.2 (h a).1
    --> p : 0 < ‖x - R a‖
    simp only [← mul_sum,sum_add_distrib,div_pow,← sum_div,← EuclideanSpace.real_norm_sq_eq]
    --> ⊢ Z a * ((∑ i, bm ‖x - R a‖) / ‖x - R a‖ + … * (‖x - R a‖ ^ 2 / ‖x - R a‖ ^ 2)) = …
    generalize ‖x-R a‖ = r at p
    --> r : ℝ;  p : 0 < r
    --> ⊢ Z a * ((∑ i, bm r) / r + (bd r - bm r / r) * (r ^ 2 / r ^ 2)) = 2 * (Z a / r - Z a * be r)
    simp only [Fin.sum_univ_three,bm,bd,be,bt]
    --> ⊢ Z a * (((1 - min (r / 0.9) 1 ^ 2) ^ 2 + (1 - min (r / 0.9) 1 ^ 2) ^ 2 + (1 - min (r / 0.9) 1 ^ 2) ^ 2) / r + (-4 * min (r / 0.9) 1 * (1 - min (r / 0.9) 1 ^ 2) / 0.9 - (1 - min (r / 0.9) 1 ^ 2) ^ 2 / r) * (r ^ 2 / r ^ 2)) = 2 * (Z a / r - Z a * ((4 * min (r / 0.9) 1 - 3 * min (r / 0.9) 1 ^ 3) / max r 0.9))
    rcases le_total r 0.9 with q|q
    --> q : r ≤ 0.9
    · rw [min_eq_left (by norm_num; linarith),max_eq_right q]; field_simp; /-> ⊢ Z a * (0.9 ^ 2 - r ^ 2) * ((0.9 ^ 2 - r ^ 2) * (1 + 1 + 1) + (-(r ^ 2 * 4) - (0.9 ^ 2 - r ^ 2))) = Z a * 2 * (0.9 ^ 4 - r ^ 2 * (0.9 ^ 2 * 4 - r ^ 2 * 3)) -/ ring
    --> q : 0.9 ≤ r
    · rw [min_eq_right (by norm_num; linarith),max_eq_left q]; field_simp; /-> ⊢ Z a * (1 - 1) * ((1 - 1) * (1 + 1 + 1) * 0.9 + (-(r * 4) - (1 - 1) * 0.9)) = Z a * 0.9 * 2 * (1 - (4 - 3)) -/ ring
  --> u : Space → ℝ;  hu : Test u
  --> ⊢ … ≤ ∫ (x : Space), gradSq u x / 2 + (fun x => (M x ^ 2 - ∑ k, D k x) / 2) x * u x ^ 2
  have pw : ∀ᵐ x, gradSq (fun x => χ x*u x) x/2 ≤ (gradSq u x/2+(M x^2-∑ k, D k x)/2*u x^2) + (∑ k, (F k x*pd (unit k) (fun x => u x^2) x+D k x*u x^2))/2 := by
    filter_upwards [ae,tJ.ae_differentiableAt,tχ.ae_differentiableAt] with x h dJ dχ
    --> x : Space;  h : ∀ (a : ℕ), x ≠ R a ∧ ‖x - R a‖ ≠ 0.9;  dJ : DifferentiableAt ℝ J x
    --> dχ : DifferentiableAt ℝ χ x
    have dn a : DifferentiableAt ℝ (fun x => ‖x-R a‖) x := DifferentiableAt.norm ℝ (by fun_prop) (sub_ne_zero.2 (h a).1)
    have p k : pd (unit k) J x = -F k x := by
      simp only [J,F]
      --> ⊢ pd (unit k) (fun x => ∑ a ∈ s, Z a * bj ‖x - R a‖) x = -∑ x_1 ∈ s, Z x_1 * (bm ‖x - R x_1‖ / ‖x - R x_1‖ * (x - R x_1).ofLp k)
      rw [pd_sum (u:=fun a x => Z a*bj ‖x-R a‖) _ fun a _ => ((dbj (h a).2).differentiableAt.comp x (dn a)).const_mul _,← sum_neg_distrib]
      --> ⊢ ∑ i ∈ s, pd (unit k) (fun x => Z i * bj ‖x - R i‖) x = ∑ x_1 ∈ s, -(Z x_1 * …)
      refine sum_congr rfl fun a _ => ?_
      --> a : ℕ;  x✝ : a ∈ s
      --> ⊢ pd (unit k) (fun x => Z a * bj ‖x - R a‖) x = -(Z a * (bm ‖x - R a‖ / ‖x - R a‖ * (x - R a).ofLp k))
      rw [pd_const_mul,pd_comp (f:=fun x => ‖x-R a‖) (dbj (h a).2) (dn a),pd_norm _ (h a).1,PiLp.sub_apply]; /-> ⊢ Z a * (-bm ‖x - R a‖ * ((x.ofLp k - (R a).ofLp k) / ‖x - R a‖)) = -(Z a * (bm ‖x - R a‖ / ‖x - R a‖ * (x.ofLp k - (R a).ofLp k))) -/ ring
    have q k : pd (unit k) (fun x => χ x*u x) x^2 ≤ (pd (unit k) u x+F k x*u x)^2 := by
      have : pd (unit k) χ x = χ x*F k x := by simp only [χ]; rw [pd_exp (dJ.const_mul _),pd_const_mul,p]; /-> ⊢ Real.exp (-1 * J x) * (-1 * -F k x) = Real.exp (-1 * J x) * F k x -/ ring
      rw [pd_mul dχ (hu.differentiable x),this]
      --> ⊢ (χ x * F k x * u x + χ x * pd (unit k) u x) ^ 2 ≤ (pd (unit k) u x + F k x * u x) ^ 2
      linear_combination (pd (unit k) u x+F k x*u x)^2*(bχ x).2
    have n : ‖∑ a ∈ s, Z a • (bm ‖x-R a‖/‖x-R a‖) • (x-R a)‖ ≤ M x := norm_sum_le_of_le _ fun a ha => by
      --> a : ℕ;  ha : a ∈ s  ⊢ ‖Z a • (bm ‖x - R a‖ / ‖x - R a‖) • (x - R a)‖ ≤ Z a * bm ‖x - R a‖
      rw [norm_smul_of_nonneg (hZ a ha),norm_smul_of_nonneg (by unfold bm; positivity),div_mul_cancel₀ _ (norm_sub_pos_iff.2 (h a).1).ne']
    have n := pow_le_pow_left₀ (norm_nonneg _) n 2
    --> n : ‖∑ a ∈ s, Z a • (bm ‖x - R a‖ / ‖x - R a‖) • (x - R a)‖ ^ 2 ≤ M x ^ 2
    have n : ∑ k, F k x^2 ≤ M x^2 := by simpa [EuclideanSpace.real_norm_sq_eq,F] using n
    simp only [gradSq,Fin.sum_univ_three,pd_pow (hu.differentiable x)] at n ⊢
    --> n : F 0 x ^ 2 + F 1 x ^ 2 + F 2 x ^ 2 ≤ M x ^ 2  ⊢ (long)
    push_cast
    linear_combination (q 0+q 1+q 2+u x^2*n)/2
  change _ ≤ ∫ x, (gradSq u x/2+(M x^2-∑ k, D k x)/2*u x^2)
  --> ⊢ … ≤ ∫ (x : Space), gradSq u x / 2 + (M x ^ 2 - ∑ k, D k x) / 2 * u x ^ 2
  clear_value χ F D M
  have w1 k := (wd k).1
  --> w1 : ∀ (k : Fin 3), Weight (F k)
  have w2 k := (wd k).2
  --> w2 : ∀ (k : Fin 3), Weight (D k)
  have u2 : Test fun x => u x^2 := by fun_prop
  have tr : Trial fun x => χ x*u x := by fun_prop
  have := integral_mono_ae (by fun_prop) (by fun_prop) pw
  --> this : ∫ (x : Space), gradSq (fun x => χ x * u x) x / 2 ≤ ∫ (x : Space), gradSq u x / 2 + (M x ^ 2 - ∑ k, D k x) / 2 * u x ^ 2 + (∑ k, (F k x * pd (unit k) (fun x => u x ^ 2) x + D k x * u x ^ 2)) / 2
  rw [integral_add (by fun_prop) (by fun_prop),integral_div,integral_div,integral_finsetSum _ (by intros; fun_prop),sum_eq_zero fun k _ => by rw [integral_add (by fun_prop) (by fun_prop),(wd k).3 _ u2]; ring] at this
  --> this : (∫ (a : Space), gradSq (fun x => χ x * u x) a) / 2 ≤ (∫ (a : Space), gradSq u a / 2 + (M a ^ 2 - ∑ k, D k a) / 2 * u a ^ 2) + 0 / 2
  linarith
end W
end
end

-- Module Ion
section
noncomputable section
namespace W
open QM Finset Function
variable {N up : ℕ}
def pot (L : List (ℝ × Space)) (y : Space) : ℝ := (L.map fun n => n.1 / ‖y - n.2‖).sum
def den (V f : Config N → ℝ) (x : Config N) : ℝ := (∑ j, gradSqOf j f x)/2 + V x * f x^2
lemma den_int {V f : Config N → ℝ} (hV : Weight V) (hf : Test f) : Integrable (den V f) := by
  unfold den; /-> ⊢ Integrable (fun x => (∑ j, gradSqOf j f x) / 2 + V x * f x ^ 2) volume -/ fun_prop
lemma sq_disj {ι} (s : Finset ι) (f : ι → ℝ) (h : ∀ a b, f a ≠ 0 → f b ≠ 0 → a = b) :
    (∑ a ∈ s, f a)^2 = ∑ a ∈ s, f a^2 := by
  rw [sq, sum_mul_sum]
  refine sum_congr rfl fun a ha => ?_
  rw [sum_eq_single_of_mem a ha, sq]
  intro b _ hb
  by_contra hc
  exact hb (h a b (left_ne_zero_of_mul hc) (right_ne_zero_of_mul hc)).symm
lemma test_perm {f : Config N → ℝ} (hf : Test f) (σ : Equiv.Perm (Fin N)) : Test fun x : Config N => f (x ∘ σ) := by
  have := Motion.test (LinearEquiv.funCongrLeft ℝ Space σ).toContinuousLinearEquiv 0 hf
  simp only [add_zero] at this
  exact this
def PauliX (up : ℕ) (i : Fin N) (f : Config N → ℝ) : Prop :=
  ∀ a b : Fin N, a ≠ i → b ≠ i → a ≠ b → (a.val < up ↔ b.val < up) → ∀ x, f (x ∘ Equiv.swap a b) = -f x
lemma lemA {V f : Config N → ℝ} (hV : Weight V) (hs : ∀ (σ : Equiv.Perm (Fin N)) x, V (x ∘ σ) = V x)
    (h0 : ∀ f, Test f → Pauli up f → 0 ≤ ∫ x, den V f x) (hf : Test f) (i : Fin N) (hP : PauliX up i f)
    (R : ℝ) (hR : ∀ x, f x ≠ 0 → R+1 ≤ ‖x i‖ ∧ ∀ j ≠ i, ‖x j‖ ≤ R) : 0 ≤ ∫ x, den V f x := by
  let s : Finset (Fin N) := {j | j.val < up ↔ i.val < up}
  let e : Fin N → ℝ := fun j => if j = i then 1 else -1
  have e2 j : e j^2 = 1 := by simp [e]
  let T := fun j (x : Config N) => e j * f (x ∘ Equiv.swap i j)
  have tT j : Test (T j) := by have := test_perm hf (Equiv.swap i j); /-> this : Test fun x => f (x ∘ ⇑(Equiv.swap i j)) -/ exact this.const_mul _
  have dj (x : Config N) a b (ha : x ∘ Equiv.swap i a ∈ tsupport f) (hb : x ∘ Equiv.swap i b ∈ tsupport f) : a = b := by
    by_contra hab
    --> hab : ¬a = b  ⊢ False
    have h1 : tsupport f ⊆ {x | R+1 ≤ ‖x i‖} := closure_minimal (fun x h => (hR x h).1) (isClosed_le (by fun_prop) (by fun_prop))
    have h2 : tsupport f ⊆ {x | ‖x (Equiv.swap i b a)‖ ≤ R} := closure_minimal (fun x h => (hR x h).2 _ (by clear * - hab; grind)) (isClosed_le (by fun_prop) (by fun_prop))
    have h3 := h1 ha
    --> h3 : x ∘ ⇑(Equiv.swap i a) ∈ {x | R + 1 ≤ ‖x i‖}
    have h4 := h2 hb
    --> h4 : x ∘ ⇑(Equiv.swap i b) ∈ {x | ‖x ((Equiv.swap i b) a)‖ ≤ R}
    simp at h3 h4; /-> h3 : R + 1 ≤ ‖x a‖;  h4 : ‖x a‖ ≤ R -/ linarith
  have pT j a k x : pd (unitOf a k) (T j) x = e j * pd (unitOf (Equiv.swap i j a) k) f (x ∘ Equiv.swap i j) := by
    simp only [T]; rw [pd_const_mul, ← pd_relabel]; /-> ⊢ e j * pd (unitOf a k) (fun x => f (x ∘ ⇑(Equiv.swap i j))) x = e j * pd (unitOf ((Equiv.swap i j) ((Equiv.swap i j) a)) k) (fun x => f (x ∘ ⇑(Equiv.swap i j))) x -/ simp
  have k1 (b j : Fin N) (hb : b ≠ i) (h : j.val < up ↔ b.val < up) (x : Config N) : T j (x ∘ Equiv.swap i b) = - T (Equiv.swap i b j) x := by
    by_cases h1 : j = i
    --> h1 : j = i
    · simp [T,e,h1,hb]
    --> h1 : ¬j = i
    by_cases h2 : j = b
    --> h2 : j = b
    · simp [T,e,h2,hb,comp_def]
    --> h2 : ¬j = b
    rw [Equiv.swap_apply_of_ne_of_ne h1 h2]
    --> ⊢ T j (x ∘ ⇑(Equiv.swap i b)) = -T j x
    simp only [T]; rw [← mul_neg, ← hP j b h1 hb h2 h]
    --> ⊢ e j * f ((x ∘ ⇑(Equiv.swap i b)) ∘ ⇑(Equiv.swap i j)) = e j * f ((x ∘ ⇑(Equiv.swap i j)) ∘ ⇑(Equiv.swap j b))
    congr 2; funext k; simp only [comp]; congr 1; clear * - h1 h2 hb; /-> k : Fin N  ⊢ (Equiv.swap i b) ((Equiv.swap i j) k) = (Equiv.swap i j) ((Equiv.swap j b) k) -/ grind
  have key := h0 (fun x => ∑ j ∈ s, T j x) (Test.sum _ fun j _ => tT j) (by
    --> ⊢ Pauli up fun x => ∑ j ∈ s, T j x
    intro a b hab h x
    --> a b : Fin N;  hab : a ≠ b;  h : ↑a < up ↔ ↑b < up;  x : Fin N → Space
    --> ⊢ (fun x => ∑ j ∈ s, T j x) (x ∘ ⇑(Equiv.swap a b)) = -(fun x => ∑ j ∈ s, T j x) x
    rw [← sum_neg_distrib]
    --> ⊢ (fun x => ∑ j ∈ s, T j x) (x ∘ ⇑(Equiv.swap a b)) = ∑ x_1 ∈ s, -T x_1 x
    refine sum_equiv (Equiv.swap a b) (fun j => by simp only [s, mem_filter, mem_univ, true_and]; clear * - h; grind) fun j hj => ?_
    --> j : Fin N;  hj : j ∈ s  ⊢ T j (x ∘ ⇑(Equiv.swap a b)) = -T ((Equiv.swap a b) j) x
    have hj : j.val < up ↔ i.val < up := by simpa [s] using hj
    by_cases ha : a = i
    --> ha : a = i
    · subst ha; exact k1 b j hab.symm (hj.trans h) x
    --> ha : ¬a = i
    by_cases hb : b = i
    --> hb : b = i
    · subst hb; rw [Equiv.swap_comm]; exact k1 a j hab (hj.trans h.symm) x
    --> hb : ¬b = i
    have : e (Equiv.swap a b j) = e j := by simp only [e]; clear * - ha hb; /-> ⊢ (if (Equiv.swap a b) j = i then 1 else -1) = if j = i then 1 else -1 -/ grind
    simp only [T]; rw [← mul_neg, ← hP a b ha hb hab h, this]
    --> ⊢ e j * f ((x ∘ ⇑(Equiv.swap a b)) ∘ ⇑(Equiv.swap i j)) = e j * f ((x ∘ ⇑(Equiv.swap i ((Equiv.swap a b) j))) ∘ ⇑(Equiv.swap a b))
    congr 2; funext k; simp only [comp]; congr 1; clear * - ha hb; /-> k : Fin N  ⊢ (Equiv.swap a b) ((Equiv.swap i j) k) = (Equiv.swap i ((Equiv.swap a b) j)) ((Equiv.swap a b) k) -/ grind)
  --> key : 0 ≤ ∫ (x : Config N), den V (fun x => ∑ j ∈ s, T j x) x
  have eq x : den V (fun x => ∑ j ∈ s, T j x) x = ∑ j ∈ s, den V f (x ∘ Equiv.swap i j) := by
    have g a : gradSqOf a (fun x => ∑ j ∈ s, T j x) x = ∑ j ∈ s, gradSqOf (Equiv.swap i j a) f (x ∘ Equiv.swap i j) := by
      unfold gradSqOf; rw [sum_comm]; refine sum_congr rfl fun k _ => ?_
      --> k : Fin 3;  x✝ : k ∈ univ
      --> ⊢ pd (unitOf a k) (fun x => ∑ j ∈ s, T j x) x ^ 2 = ∑ x_1 ∈ s, pd (unitOf ((Equiv.swap i x_1) a) k) f (x ∘ ⇑(Equiv.swap i x_1)) ^ 2
      rw [pd_sum _ fun j _ => (tT j).differentiable x, sq_disj]
      --> ⊢ ∑ a_1 ∈ s, pd (unitOf a k) (T a_1) x ^ 2 = …
      · simp only [pT, mul_pow, e2, one_mul]
      --> ⊢ ∀ (a_1 b : Fin N), pd (unitOf a k) (T a_1) x ≠ 0 → pd (unitOf a k) (T b) x ≠ 0 → a_1 = b
      intro b c hb hc
      --> b c : Fin N;  hb : pd (unitOf a k) (T b) x ≠ 0;  hc : pd (unitOf a k) (T c) x ≠ 0  ⊢ b = c
      apply dj x <;> apply support_fderiv_subset ℝ <;> intro h
      --> h : fderiv ℝ f (x ∘ ⇑(Equiv.swap i b)) = 0  ⊢ False
      · apply hb; rw [pT]; /-> ⊢ e b * pd (unitOf ((Equiv.swap i b) a) k) f (x ∘ ⇑(Equiv.swap i b)) = 0 -/ simp [pd,h]
      --> h : fderiv ℝ f (x ∘ ⇑(Equiv.swap i c)) = 0  ⊢ False
      · apply hc; rw [pT]; /-> ⊢ e c * pd (unitOf ((Equiv.swap i c) a) k) f (x ∘ ⇑(Equiv.swap i c)) = 0 -/ simp [pd,h]
    simp only [den, g, sum_add_distrib, ← sum_div, hs, ← mul_sum]
    --> ⊢ (∑ x_1, ∑ j ∈ s, gradSqOf ((Equiv.swap i j) x_1) f (x ∘ ⇑(Equiv.swap i j))) / 2 + V x * (∑ j ∈ s, T j x) ^ 2 = (∑ i_1 ∈ s, ∑ j, gradSqOf j f (x ∘ ⇑(Equiv.swap i i_1))) / 2 + V x * ∑ i_1 ∈ s, f (x ∘ ⇑(Equiv.swap i i_1)) ^ 2
    congr 2
    --> ⊢ ∑ x_1, … = ∑ i_1 ∈ s, …
    · rw [sum_comm]; /-> ⊢ ∑ y ∈ s, ∑ x_1, gradSqOf ((Equiv.swap i y) x_1) f (x ∘ ⇑(Equiv.swap i y)) = … -/ exact sum_congr rfl fun j _ => Equiv.sum_comp (Equiv.swap i j) fun a => gradSqOf a f (x ∘ Equiv.swap i j)
    --> ⊢ (∑ j ∈ s, T j x) ^ 2 = ∑ i_1 ∈ s, f (x ∘ ⇑(Equiv.swap i i_1)) ^ 2
    rw [sq_disj]
    --> ⊢ ∑ a ∈ s, T a x ^ 2 = ∑ i_1 ∈ s, f (x ∘ ⇑(Equiv.swap i i_1)) ^ 2
    · simp only [T, mul_pow, e2, one_mul]
    --> ⊢ ∀ (a b : Fin N), T a x ≠ 0 → T b x ≠ 0 → a = b
    exact fun a b ha hb => dj x a b (subset_tsupport _ (right_ne_zero_of_mul ha)) (subset_tsupport _ (right_ne_zero_of_mul hb))
  simp only [eq] at key
  --> key : 0 ≤ ∫ (x : Config N), ∑ j ∈ s, den V f (x ∘ ⇑(Equiv.swap i j))
  by_contra! hc
  --> hc : ∫ (x : Config N), den V f x < 0  ⊢ False
  rw [integral_finsetSum _ fun j _ => Integrable.of_integral_ne_zero (by rw [integral_relabel]; exact hc.ne)] at key
  --> key : 0 ≤ ∑ i_1 ∈ s, ∫ (a : Config N), den V f (a ∘ ⇑(Equiv.swap i i_1))
  simp only [integral_relabel] at key
  --> key : 0 ≤ ∑ x ∈ s, ∫ (x : Config N), den V f x
  exact key.not_gt (sum_neg (fun _ _ => hc) ⟨i, by simp [s]⟩)

lemma fub {G : Config (N+1) → ℝ} (h : Integrable G) (i : Fin (N+1)) :
    ∫ x, G x = ∫ y, ∫ z : Config N, G (i.insertNth y z) := by
  have m := (volume_preserving_piFinSuccAbove (fun _ => Space) i).symm
  rw [← m.integral_comp']
  exact integral_prod _ (m.integrable_comp_of_integrable h)
lemma fubp (G : Config (N+1) → ℝ) (b : Space → ℝ) (i : Fin (N+1)) (y : Space) :
    ∫ x : Config (N+1), b (x i) * G (update x i y) = (∫ w, b w) * ∫ z : Config N, G (i.insertNth y z) := by
  have m := (volume_preserving_piFinSuccAbove (fun _ => Space) i).symm
  --> m : MeasurePreserving (⇑(MeasurableEquiv.piFinSuccAbove (fun x => Space) i).symm) volume volume
  rw [← m.integral_comp', ← integral_prod_mul]
  --> ⊢ ∫ (x : Space × (Fin N → Space)), b ((MeasurableEquiv.piFinSuccAbove (fun x => Space) i).symm x i) * G (update ((MeasurableEquiv.piFinSuccAbove (fun x => Space) i).symm x) i y) ∂volume = ∫ (z : Space × Config N), b z.1 * G (i.insertNth y z.2) ∂volume.prod volume
  congr 1; funext p
  --> p : Space × (Fin N → Space)  ⊢ b (… p i) * G (update (… p) i y) = b p.1 * G (i.insertNth y p.2)
  simp [MeasurableEquiv.piFinSuccAbove, Fin.insertNthEquiv]
lemma supp {E} [NormedAddCommGroup E] [NormedSpace ℝ E] {f : E → ℝ} (h : Test f) : ∃ R > 0, ∀ x, f x ≠ 0 → ‖x‖ ≤ R := …  -- left out, as it's much like another proof
lemma far (R ε : ℝ) (hε : 0 < ε) : ∃ u : Space → ℝ, Test u ∧ 0 < ∫ y, u y^2 ∧ (∫ y, gradSq u y) ≤ ε * ∫ y, u y^2 ∧ ∀ y, u y ≠ 0 → R ≤ ‖y‖ := …  -- left out, as it's proved elsewhere
def rest (i : Fin N) (V f : Config N → ℝ) (x : Config N) : ℝ := (∑ j ∈ univ.erase i, gradSqOf j f x)/2 + V x * f x^2
lemma ion {V U f : Config (N+1) → ℝ} (hV : Weight V) (hU : Weight U) (hs : ∀ (σ : Equiv.Perm (Fin (N+1))) x, V (x ∘ σ) = V x)
    (h0 : ∀ f, Test f → Pauli up f → 0 ≤ ∫ x, den V f x) (hf : Test f) (i : Fin (N+1)) (hP : PauliX up i f)
    (hu : ∀ x y, U (update x i y) = U x) (hle : ∀ x, V x ≤ U x + ∑ j, 1/‖x i - x j‖) : 0 ≤ ∫ x, rest i U f x := by
  obtain ⟨R,R0,hR⟩ := supp hf
  --> R : ℝ;  R0 : R > 0;  hR : ∀ (x : Config (N + 1)), f x ≠ 0 → ‖x‖ ≤ R
  have ir : Integrable (rest i U f) := by unfold rest; /-> ⊢ Integrable (fun x => (∑ j ∈ univ.erase i, gradSqOf j f x) / 2 + U x * f x ^ 2) volume -/ fun_prop
  suffices H : ∀ ε > 0, 0 ≤ ∫ x, (rest i U f x + 2*ε*f x^2) by
    --> H : ∀ ε > 0, 0 ≤ ∫ (x : Config (N + 1)), rest i U f x + 2 * ε * f x ^ 2
    by_contra! hc
    --> hc : ∫ (x : Config (N + 1)), rest i U f x < 0  ⊢ False
    obtain ⟨t,ht,h⟩ := exists_pos_mul_lt (neg_pos.2 hc) (2*∫ x, f x^2)
    --> t : ℝ;  ht : 0 < t
    --> h : (2 * ∫ (x : Config (N + 1)), f x ^ 2) * t < -∫ (x : Config (N + 1)), rest i U f x
    have := H t ht
    --> this : 0 ≤ ∫ (x : Config (N + 1)), rest i U f x + 2 * t * f x ^ 2
    rw [integral_add ir (by fun_prop), integral_const_mul] at this; /-> this : 0 ≤ (∫ (a : Config (N + 1)), rest i U f a) + 2 * t * ∫ (a : Config (N + 1)), f a ^ 2 -/ linarith
  intro ε hε
  --> ε : ℝ;  hε : ε > 0
  set G := fun x => rest i U f x + 2*ε*f x^2 with hG
  --> ⊢ 0 ≤ integral volume G
  rw [fub (G:=G) (ir.add (by fun_prop)) i]
  --> ⊢ 0 ≤ ∫ (y : Space) (z : Config N), G (i.insertNth y z)
  refine integral_nonneg fun y => ?_
  --> y : Space  ⊢ 0 y ≤ ∫ (z : Config N), G (i.insertNth y z)
  show 0 ≤ ∫ z : Config N, G (i.insertNth y z)
  have np : 0 < ((N:ℝ)+1)/ε := by positivity
  obtain ⟨u,tu,pu,ku,su⟩ := far (R+1+(N+1)/ε) ε hε
  --> u : Space → ℝ;  tu : Test u;  pu : 0 < ∫ (y : Space), u y ^ 2
  --> ku : ∫ (y : Space), gradSq u y ≤ ε * ∫ (y : Space), u y ^ 2
  --> su : ∀ (y : Space), u y ≠ 0 → R + 1 + (↑N + 1) / ε ≤ ‖y‖
  obtain ⟨S,S0,hS⟩ := supp tu
  --> S : ℝ;  S0 : S > 0;  hS : ∀ (x : Space), u x ≠ 0 → ‖x‖ ≤ S
  let F := fun x : Config (N+1) => u (x i) * f (update x i y)
  have cu : ContDiff ℝ (⊤:ℕ∞) fun x : Config (N+1) => f (update x i y) := hf.smooth.comp (contDiff_pi.2 fun j => by
    --> j : Fin (N + 1)  ⊢ ContDiff ℝ ↑⊤ fun x => update x i y j
    by_cases h : j = i <;> simp [h] <;> fun_prop)
  have sm (x : Config (N+1)) (h : f (update x i y) ≠ 0) j (hj : j ≠ i) : ‖x j‖ ≤ R := by
    simpa [hj] using (norm_le_pi_norm _ j).trans (hR _ h)
  have tp (u : Space → ℝ) (tu : Test u) (k : ℕ) : Test fun x : Config (N+1) => u (x i) * f (update x i y)^(k+1) := by
    obtain ⟨S,S0,hS⟩ := supp tu
    --> S0✝ : S✝ > 0;  hS✝ : ∀ (x : Space), u✝ x ≠ 0 → ‖x‖ ≤ S✝;  hS : ∀ (x : Space), u x ≠ 0 → ‖x‖ ≤ S
    refine ⟨(tu.smooth.comp (contDiff_apply ℝ Space i)).mul (cu.pow _), .intro (isCompact_closedBall 0 (R+S)) fun x hx => ?_⟩
    --> x : Config (N + 1);  hx : x ∉ Metric.closedBall 0 (R + S)  ⊢ u (x i) * f (update x i y) ^ (k + 1) = 0
    contrapose! hx
    --> hx : u (x i) * f (update x i y) ^ (k + 1) ≠ 0  ⊢ x ∈ Metric.closedBall 0 (R + S)
    rw [mem_closedBall_zero_iff, pi_norm_le_iff_of_nonneg (by positivity)]
    --> ⊢ ∀ (i : Fin (N + 1)), ‖x i‖ ≤ R + S
    simp at hx
    --> hx : ¬u (x i) = 0 ∧ ¬f (update x i y) = 0
    intro j; by_cases h : j = i
    --> j : Fin (N + 1);  h : j = i  ⊢ ‖x j‖ ≤ R + S
    · rw [h]; /-> ⊢ ‖x i‖ ≤ R + S -/ linarith [hS _ hx.1]
    --> j : Fin (N + 1);  h : ¬j = i  ⊢ ‖x j‖ ≤ R + S
    · linarith [sm x hx.2 j h]
  have tF : Test F := by simpa using tp u tu 0
  have A := lemA hV hs h0 tF i (by
    --> ⊢ PauliX up i F
    intro a b ha hb hab h x
    --> a b : Fin (N + 1);  ha : a ≠ i;  hb : b ≠ i;  hab : a ≠ b;  h : ↑a < up ↔ ↑b < up
    --> x : Fin (N + 1) → Space  ⊢ F (x ∘ ⇑(Equiv.swap a b)) = -F x
    simp only [F]; rw [← mul_neg, ← hP a b ha hb hab h]
    --> ⊢ u ((x ∘ ⇑(Equiv.swap a b)) i) * f (update (x ∘ ⇑(Equiv.swap a b)) i y) = u (x i) * f (update x i y ∘ ⇑(Equiv.swap a b))
    congr 2
    --> ⊢ (x ∘ ⇑(Equiv.swap a b)) i = x i
    · simp [Equiv.swap_apply_of_ne_of_ne ha.symm hb.symm]
    --> ⊢ update (x ∘ ⇑(Equiv.swap a b)) i y = update x i y ∘ ⇑(Equiv.swap a b)
    · funext k; simp only [comp, update_apply]; clear * - ha hb; grind) R
    (fun x h => ⟨by linarith [su _ (left_ne_zero_of_mul h)], sm x (right_ne_zero_of_mul h)⟩)
  --> A : 0 ≤ ∫ (x : Config (N + 1)), den V F x
  have du := cu.differentiable (by simp)
  --> du : Differentiable ℝ fun x => f (update x i y)
  have p1 j k x : pd (unitOf j k) (fun x => f (update x i y)) x = if i = j then 0 else pd (unitOf j k) f (update x i y) := by
    apply pd_of_line (du x)
    --> ⊢ HasDerivAt (fun t => f (update (x + t • unitOf j k) i y)) (if i = j then 0 else pd (unitOf j k) f (update x i y)) 0
    split_ifs with h
    --> h : i = j  ⊢ HasDerivAt (fun t => f (update (x + t • unitOf j k) i y)) 0 0
    · have (t:ℝ) : update (x+t • unitOf j k) i y = update x i y := by
        subst h; funext a; /-> a : Fin (N + 1)  ⊢ update (x + t • unitOf i k) i y a = update x i y a -/ by_cases q : a = i <;> simp [q,unitOf]
      simp only [this]; /-> ⊢ HasDerivAt (fun t => f (update x i y)) 0 0 -/ exact hasDerivAt_const _ _
    --> h : ¬i = j
    --> ⊢ HasDerivAt (fun t => f (update (x + t • unitOf j k) i y)) (pd (unitOf j k) f (update x i y)) 0
    · have (t:ℝ) : update (x+t • unitOf j k) i y = update x i y + t • unitOf j k := by
        funext a; /-> a : Fin (N + 1)  ⊢ update (x + t • unitOf j k) i y a = (update x i y + t • unitOf j k) a -/ by_cases q : a = i <;> simp [q,unitOf,h]
      simp only [this]; /-> ⊢ HasDerivAt (fun t => f (update x i y + t • unitOf j k)) (pd (unitOf j k) f (update x i y)) 0 -/ exact (hf.differentiable _).hasFDerivAt.hasLineDerivAt _
  have p2 j k x := pd_mul (v:=unitOf j k) (f:=fun x : Config (N+1) => u (x i)) ((tu.differentiable.comp (differentiable_apply i)) x) (du x)
  --> p2 : ∀ (j : Fin (N + 1)) (k : Fin 3) (x : Config (N + 1)), pd (unitOf j k) (fun y_1 => u (y_1 i) * f (update y_1 i y)) x = pd (unitOf j k) (fun x => u (x i)) x * f (update x i y) + u (x i) * pd (unitOf j k) (fun x => f (update x i y)) x
  simp only [p1, pd_particle _ _ _ (tu.differentiable _)] at p2
  --> p2 : ∀ (j : Fin (N + 1)) (k : Fin 3) (x : Config (N + 1)), … = (if i = j then pd (unit k) u (x i) else 0) * f (update x i y) + u (x i) * if i = j then 0 else pd (unitOf j k) f (update x i y)
  let b := fun w => gradSq u w/2 - ε*u w^2
  have tb : Test b := by simp only [b]; /-> ⊢ Test fun w => gradSq u w / 2 - ε * u w ^ 2 -/ fun_prop
  have pw x : den V F x ≤ u (x i)^2 * G (update x i y) + b (x i) * f (update x i y)^2 := by
    have a1 : gradSqOf i F x = gradSq u (x i) * f (update x i y)^2 := by simp [gradSqOf,F,p2,gradSq,mul_pow,sum_mul]
    have a2 : ∑ j ∈ univ.erase i, gradSqOf j F x = u (x i)^2 * ∑ j ∈ univ.erase i, gradSqOf j f (update x i y) := by
      rw [mul_sum]; refine sum_congr rfl fun j hj => ?_
      --> j : Fin (N + 1);  hj : j ∈ univ.erase i  ⊢ gradSqOf j F x = u (x i) ^ 2 * gradSqOf j f (update x i y)
      simp [gradSqOf,F,p2,mul_pow,mul_sum,(ne_of_mem_erase hj).symm]
    have a3 : V x * F x^2 ≤ (U x+ε)*F x^2 := by
      by_cases h : F x = 0
      --> h : F x = 0
      · simp [h]
      --> h : ¬F x = 0
      gcongr; refine (hle x).trans ?_; gcongr
      --> ⊢ ∑ j, 1 / ‖x i - x j‖ ≤ ε
      refine (sum_le_sum (g:=fun _ => 1/(((N:ℝ)+1)/ε)) fun j _ => ?_).trans (by simp; field_simp; /-> ⊢ 1 ≤ 1 -/ rfl)
      --> j : Fin (N + 1);  x✝ : j ∈ univ  ⊢ 1 / ‖x i - x j‖ ≤ 1 / ((↑N + 1) / ε)
      by_cases q : j = i
      --> q : j = i
      · simp [q]; /-> ⊢ 0 ≤ ε / (↑N + 1) -/ positivity
      --> q : ¬j = i
      apply one_div_le_one_div_of_le np
      --> ⊢ (↑N + 1) / ε ≤ ‖x i - x j‖
      linarith [su _ (left_ne_zero_of_mul h), sm x (right_ne_zero_of_mul h) j q, norm_sub_norm_le (x i) (x j)]
    rw [den, ← add_sum_erase _ _ (mem_univ i), a1, a2]
    --> ⊢ (gradSq u (x i) * f (update x i y) ^ 2 + u (x i) ^ 2 * ∑ j ∈ univ.erase i, gradSqOf j f (update x i y)) / 2 + V x * F x ^ 2 ≤ …
    simp only [G,rest,hu,b,F] at a3 ⊢; /-> a3 : V x * (u (x i) * f (update x i y)) ^ 2 ≤ (U x + ε) * (u (x i) * f (update x i y)) ^ 2  ⊢ … + V x * (u (x i) * f (update x i y)) ^ 2 ≤ u (x i) ^ 2 * ((∑ j ∈ univ.erase i, gradSqOf j f (update x i y)) / 2 + U x * f (update x i y) ^ 2 + 2 * ε * f (update x i y) ^ 2) + (gradSq u (x i) / 2 - ε * u (x i) ^ 2) * f (update x i y) ^ 2 -/ linarith
  by_contra! hc
  --> hc : ∫ (z : Config N), G (i.insertNth y z) < 0  ⊢ False
  have n1 : ∫ x : Config (N+1), u (x i)^2 * G (update x i y) < 0 := by
    rw [fubp G (fun w => u w^2)]; /-> ⊢ (∫ (w : Space), u w ^ 2) * ∫ (z : Config N), G (i.insertNth y z) < 0 -/ exact mul_neg_of_pos_of_neg pu hc
  have n2 : ∫ x : Config (N+1), b (x i) * f (update x i y)^2 ≤ 0 := by
    rw [fubp (fun x => f x^2) b]; refine mul_nonpos_of_nonpos_of_nonneg ?_ (by positivity)
    --> ⊢ ∫ (w : Space), b w ≤ 0
    simp (disch := fun_prop) only [b,integral_sub,integral_div,integral_const_mul]; /-> ⊢ (∫ (a : Space), gradSq u a) / 2 - ε * ∫ (a : Space), u a ^ 2 ≤ 0 -/ nlinarith
  have i1 := Integrable.of_integral_ne_zero n1.ne
  --> i1 : Integrable (fun a => u (a i) ^ 2 * G (update a i y)) volume
  have i2 : Integrable fun x : Config (N+1) => b (x i) * f (update x i y)^2 := (tp b tb 1).integrable
  have := integral_mono (den_int hV tF) (i1.add i2) pw
  --> this : ∫ (x : Config (N + 1)), den V F x ≤ ∫ (x : Config (N + 1)), ((fun a => u (a i) ^ 2 * G (update a i y)) + fun x => b (x i) * f (update x i y) ^ 2) x
  rw [integral_add' i1 i2] at this; /-> this : ∫ (x : Config (N + 1)), den V F x ≤ (∫ (a : Config (N + 1)), u (a i) ^ 2 * G (update a i y)) + ∫ (a : Config (N + 1)), b (a i) * f (update a i y) ^ 2 -/ linarith
end W
end
end

-- Module Loc
section
noncomputable section
namespace W
open QM Finset Function
variable {N up : ℕ}
lemma tri (K : Fin N → Fin N → ℝ) (h : ∀ i j, K i j = K j i) (h0 : ∀ i, K i i = 0) : ∑ i, ∑ j ∈ Iio i, K i j = (∑ i, ∑ j, K i j)/2 := …  -- left out, as it's proved elsewhere
lemma poteq (L) (x : Config N) : (molecule N up L).potential x = (∑ i, ∑ j, 1/‖x i - x j‖)/2 - ∑ i, pot L (x i) + nuclearRepulsion L := by
  rw [← tri _ (by simp [norm_sub_rev]) (by simp), ← sum_sub_distrib]; rfl
@[fun_prop] lemma wpot (L) : Weight (pot L) := by
  unfold pot
  induction L with
  | nil => simp; fun_prop
  | cons a l h => simp only [List.map_cons, List.sum_cons]; exact Weight.add (by fun_prop) h
lemma wi {v : Space → ℝ} (h : Weight v) (i : Fin N) : Weight fun x : Config N => v (x i) := by fun_prop
lemma den_eq (L) (E : ℝ) {f : Config N → ℝ} (hf : Test f) : ∫ x, den (fun x => (molecule N up L).potential x - E) f x = (molecule N up L).energy f - E * ∫ x, f x^2 := by
  rw [energy_eq (by fun_prop) hf.trial]
  --> ⊢ … = (∑ i, (∫ (x : Config N), gradSqOf i f x) / (2 * (molecule N up L).mass i) + ∫ (x : Fin N → Space), (molecule N up L).potential x * f x ^ 2) - E * ∫ (x : Config N), f x ^ 2
  have hV := Weight.molecule (N:=N) up L
  --> hV : Weight (molecule N up L).potential
  generalize (molecule N up L).potential = V at hV
  --> V : (Fin N → Space) → ℝ;  hV : Weight V
  --> ⊢ ∫ (x : Config N), den (fun x => V x - E) f x = (… + ∫ (x : Fin N → Space), V x * f x ^ 2) - E * ∫ (x : Config N), f x ^ 2
  simp only [den,sub_mul]
  --> ⊢ ∫ (x : Config N), (∑ j, gradSqOf j f x) / 2 + (V x * f x ^ 2 - E * f x ^ 2) = …
  rw [integral_add (by fun_prop) (by fun_prop),integral_sub (by fun_prop) (by fun_prop),integral_div,integral_const_mul]
  --> ⊢ (∫ (a : Config N), ∑ j, gradSqOf j f a) / 2 + ((∫ (a : Config N), V a * f a ^ 2) - E * ∫ (a : Config N), f a ^ 2) = …
  rw [integral_finsetSum _ (by intros; /-> i✝ : Fin N;  a✝ : i✝ ∈ univ  ⊢ Integrable (gradSqOf i✝ f) volume -/ fun_prop)]
  --> ⊢ (∑ i, ∫ (a : Config N), gradSqOf i f a) / 2 + … = …
  simp [molecule,sum_div]; /-> ⊢ ∑ i, (∫ (a : Config N), gradSqOf i f a) / 2 + … = (∑ x, (∫ (x_1 : Config N), gradSqOf x f x_1) / 2 + …) - E * ∫ (a : Config N), f a ^ 2 -/ ring
lemma loc (L) (hL : ∀ y, 0 ≤ pot L y) {g : Space → ℝ} (hg : ContDiff ℝ (⊤:ℕ∞) g) (tg : Tempered g) (B : ℝ) (hB : ∀ y, g y^2 ≤ B) :
    ∃ M > 0, ∀ f, Test f → Pauli up f →
    ∑ i, ∫ x : Config (N+1), (gradSqOf i (fun x => g (x i)*f x) x/2 + ((∑ j, 1/‖x i-x j‖) - pot L (x i))*(g (x i)*f x)^2 - 0.5001*gradSq g (x i)*f x^2)
     ≤ M*((molecule (N+1) up L).energy f - (molecule (N+1) up L).groundEnergy * ∫ x, f x^2) := by
  have B0 := (sq_nonneg _).trans (hB 0)
  --> B0 : 0 ≤ B
  obtain ⟨M,M0,hM⟩ : ∃ M > 0, ∀ x : Config (N+1), 10000 * ∑ i, g (x i)^2 < M := ⟨10000*((N+1)*B)+1, by positivity, fun x => by
    --> x : Config (N + 1)  ⊢ 10000 * ∑ i, g (x i) ^ 2 < 10000 * ((↑N + 1) * B) + 1
    have := sum_le_sum (s:=univ) fun i _ => hB (x i)
    --> this : ∑ i, g (x i) ^ 2 ≤ ∑ i, B
    simp at this; /-> this : ∑ i, g (x i) ^ 2 ≤ (↑N + 1) * B -/ linarith⟩
  refine ⟨M,M0,fun f hf hP => ?_⟩
  --> f : (Fin (N + 1) → Space) → ℝ;  hf : Test f;  hP : Pauli up f
  rw [← den_eq L _ hf]
  --> ⊢ … ≤ M * ∫ (x : Config (N + 1)), den (fun x => (molecule (N + 1) up L).potential x - …) f x
  set E := (molecule (N+1) up L).groundEnergy
  --> ⊢ … ≤ M * ∫ (x : Config (N + 1)), den (fun x => (molecule (N + 1) up L).potential x - E) f x
  set V := fun x => (molecule (N+1) up L).potential x - E
  --> ⊢ … ≤ M * ∫ (x : Config (N + 1)), den V f x
  have hV : Weight V := by simp only [V]; /-> ⊢ Weight fun x => (molecule (N + 1) up L).potential x - E -/ fun_prop
  have h0 f (hf : Test f) (p : Pauli up f) : 0 ≤ ∫ x, den V f x := by
    rw [den_eq L E hf]; /-> ⊢ 0 ≤ (molecule (N + 1) up L).energy f - E * ∫ (x : Config (N + 1)), f x ^ 2 -/ exact sub_nonneg.2 ((regular_molecule _ _ _).atLeast f hf p)
  have S0 (x : Config (N+1)) : 0 ≤ ∑ i, g (x i)^2 := by positivity
  have pos (x : Config (N+1)) : 0 < M - ∑ i, g (x i)^2 := by linarith [hM x, S0 x]
  let G := fun x : Config (N+1) => √(M - ∑ i, g (x i)^2)
  have cG : ContDiff ℝ (⊤:ℕ∞) G := ContDiff.sqrt (by fun_prop) fun x => (pos x).ne'
  have tG : Test fun x => G x*f x := ⟨cG.mul hf.1, hf.2.mul_left⟩
  have ti i : Test fun x => g (x i)*f x := ⟨ContDiff.mul (by fun_prop) hf.1, hf.2.mul_left⟩
  let A := fun i (x : Config (N+1)) => (∑ j, 1/‖x i-x j‖) - pot L (x i)
  have wA i : Weight (A i) := by
    refine Weight.sub (Weight.sum _ fun j _ => ?_) (wi (wpot L) i)
    --> j : Fin (N + 1);  x✝ : j ∈ univ  ⊢ Weight fun x => 1 / ‖x i - x j‖
    fun_prop
  have r0 i : 0 ≤ ∫ x, rest i (fun x => V x - A i x) (fun x => g (x i)*f x) x := by
    refine ion hV (hV.sub (wA i)) (fun σ x => ?_) h0 (ti i) i ?_ (fun x y => ?_) (fun x => by simp only [A]; /-> x : Config (N + 1)  ⊢ V x ≤ V x - (∑ j, 1 / ‖x i - x j‖ - pot L (x i)) + ∑ j, 1 / ‖x i - x j‖ -/ linarith [hL (x i)])
    --> σ : Equiv.Perm (Fin (N + 1));  x : Fin (N + 1) → Space  ⊢ V (x ∘ ⇑σ) = V x
    · simp only [V,poteq,comp]
      --> ⊢ (∑ x_1, ∑ x_2, 1 / ‖x (σ x_1) - x (σ x_2)‖) / 2 - ∑ x_1, pot L (x (σ x_1)) + nuclearRepulsion L - E = (∑ i, ∑ j, 1 / ‖x i - x j‖) / 2 - ∑ i, pot L (x i) + nuclearRepulsion L - E
      rw [Equiv.sum_comp σ fun i => pot L (x i), Equiv.sum_comp σ fun i => ∑ j, 1/‖x i-x (σ j)‖, sum_congr rfl fun i _ => Equiv.sum_comp σ fun j => 1/‖x i-x j‖]
    --> ⊢ PauliX up i fun x => g (x i) * f x
    · intro a b ha hb hab h x
      --> a b : Fin (N + 1);  ha : a ≠ i;  hb : b ≠ i;  hab : a ≠ b;  h : ↑a < up ↔ ↑b < up
      --> x : Fin (N + 1) → Space
      --> ⊢ (fun x => g (x i) * f x) (x ∘ ⇑(Equiv.swap a b)) = -(fun x => g (x i) * f x) x
      simp [hP a b hab h, Equiv.swap_apply_of_ne_of_ne ha.symm hb.symm]
    --> x : Fin (N + 1) → Space;  y : Space  ⊢ V (update x i y) - A i (update x i y) = V x - A i x
    · have e x : V x - A i x = (∑ a ∈ univ.erase i, ∑ b ∈ univ.erase i, 1/‖x a-x b‖)/2 - ∑ a ∈ univ.erase i, pot L (x a) + nuclearRepulsion L - E := by
        simp [V,A,poteq,norm_sub_rev _ (x i)]; /-> ⊢ (∑ x_1, ∑ x_2, ‖x x_1 - x x_2‖⁻¹) / 2 - ∑ i, pot L (x i) + nuclearRepulsion L - E - (∑ x_1, ‖x i - x x_1‖⁻¹ - pot L (x i)) = (∑ x_1, ∑ x_2, ‖x x_1 - x x_2‖⁻¹ - ∑ x_1, ‖x i - x x_1‖⁻¹ - ∑ x_1, ‖x i - x x_1‖⁻¹) / 2 - (∑ i, pot L (x i) - pot L (x i)) + nuclearRepulsion L - E -/ ring
      rw [e,e]; congr 3
      --> ⊢ (∑ a ∈ univ.erase i, ∑ b ∈ univ.erase i, 1 / ‖update x i y a - update x i y b‖) / 2 = (∑ a ∈ univ.erase i, ∑ b ∈ univ.erase i, 1 / ‖x a - x b‖) / 2
      · congr 1; /-> ⊢ ∑ a ∈ univ.erase i, … = ∑ a ∈ univ.erase i, ∑ b ∈ univ.erase i, 1 / ‖x a - x b‖ -/ exact sum_congr rfl fun a ha => sum_congr rfl fun b hb => by simp [ne_of_mem_erase ha, ne_of_mem_erase hb]
      --> ⊢ ∑ a ∈ univ.erase i, pot L (update x i y a) = ∑ a ∈ univ.erase i, pot L (x a)
      · exact sum_congr rfl fun a ha => by simp [ne_of_mem_erase ha]
  have G0 := h0 _ tG (fun a b hab h x => by
    --> a b : Fin (N + 1);  hab : a ≠ b;  h : ↑a < up ↔ ↑b < up;  x : Fin (N + 1) → Space
    --> ⊢ G (x ∘ ⇑(Equiv.swap a b)) * f (x ∘ ⇑(Equiv.swap a b)) = -(G x * f x)
    simp only [G,hP a b hab h,comp_apply]; rw [Equiv.sum_comp (Equiv.swap a b) fun i => g (x i)^2]; /-> ⊢ √(M - ∑ i, g (x i) ^ 2) * -f x = -(√(M - ∑ i, g (x i) ^ 2) * f x) -/ ring)
  --> G0 : 0 ≤ ∫ (x : Config (N + 1)), den V (fun x => G x * f x) x
  have ir i : Integrable (rest i (fun x => V x - A i x) (fun x => g (x i)*f x)) := by
    have q (U f : Config (N+1) → ℝ) (_ : Weight U) (_ : Test f) : Integrable (rest i U f) := by unfold rest; fun_prop
    exact q _ _ (hV.sub (wA i)) (ti i)
  let T := fun i x => gradSqOf i (fun x => g (x i)*f x) x/2 + A i x*(g (x i)*f x)^2 - 0.5001*gradSq g (x i)*f x^2
  have iT i : Integrable (T i) := by
    have q (U F : Config (N+1) → ℝ) (_ : Weight U) (_ : Test F) : Integrable fun x => gradSqOf i F x/2+U x*F x^2 := by fun_prop
    exact (q _ _ (wA i) (ti i)).sub (by fun_prop)
  have dg := hg.differentiable (by simp)
  --> dg : Differentiable ℝ g
  have dG := cG.differentiable (by simp)
  --> dG : Differentiable ℝ G
  have df := hf.differentiable
  --> df : Differentiable ℝ f
  have G2 x : G x^2 = M - ∑ i, g (x i)^2 := Real.sq_sqrt (pos x).le
  have k1 x j k : ∑ i, pd (unitOf j k) (fun x => g (x i)*f x) x^2 + pd (unitOf j k) (fun x => G x*f x) x^2 ≤ M*pd (unitOf j k) f x^2 + 1.0002*pd (unit k) g (x j)^2*f x^2 := by
    have gp : 0 < G x := Real.sqrt_pos.2 (pos x)
    have a : G x * pd (unitOf j k) G x = -(g (x j)*pd (unit k) g (x j)) := by
      have := pd_pow (v:=unitOf j k) (dG x) 2
      --> this : pd (unitOf j k) (fun y => G y ^ 2) x = ↑2 * G x ^ (2 - 1) * pd (unitOf j k) G x
      simp only [G2] at this
      --> this : pd (unitOf j k) (fun y => M - ∑ i, g (y i) ^ 2) x = ↑2 * G x ^ (2 - 1) * pd (unitOf j k) G x
      rw [pd_sub (by fun_prop) (by fun_prop), pd_const, pd_sum _ (by intros; fun_prop)] at this
      --> this : 0 - ∑ i, pd (unitOf j k) (fun y => g (y i) ^ 2) x = ↑2 * G x ^ (2 - 1) * pd (unitOf j k) G x
      simp only [fun i => pd_particle (f:=fun y => g y^2) (x:=x) j i k (by fun_prop), pd_pow (dg _)] at this
      --> this : (0 - ∑ x_1, if x_1 = j then ↑2 * g (x x_1) ^ (2 - 1) * pd (unit k) g (x x_1) else 0) = …
      simp at this; /-> this : -(2 * g (x j) * pd (unit k) g (x j)) = 2 * G x * pd (unitOf j k) G x -/ linarith
    have b i : pd (unitOf j k) (fun x => g (x i)*f x) x^2 = g (x i)^2*pd (unitOf j k) f x^2 + if i = j then pd (unit k) g (x j)^2*f x^2+2*g (x j)*pd (unit k) g (x j)*f x*pd (unitOf j k) f x else 0 := by
      rw [pd_mul (by fun_prop) (df x), pd_particle _ _ _ (dg _)]
      --> ⊢ ((if i = j then pd (unit k) g (x i) else 0) * f x + g (x i) * pd (unitOf j k) f x) ^ 2 = …
      split_ifs with h
      --> h : i = j
      --> ⊢ (pd (unit k) g (x i) * f x + g (x i) * pd (unitOf j k) f x) ^ 2 = … + (pd (unit k) g (x j) ^ 2 * f x ^ 2 + …)
      · rw [h]; /-> ⊢ (pd (unit k) g (x j) * f x + g (x j) * pd (unitOf j k) f x) ^ 2 = g (x j) ^ 2 * pd (unitOf j k) f x ^ 2 + … -/ ring
      --> h : ¬i = j
      --> ⊢ (0 * f x + g (x i) * pd (unitOf j k) f x) ^ 2 = g (x i) ^ 2 * pd (unitOf j k) f x ^ 2 + 0
      · ring
    have c : g (x j)^2 ≤ 0.0002*G x^2 := by
      linarith [single_le_sum (fun i _ => sq_nonneg (g (x i))) (mem_univ j), hM x, G2 x, S0 x]
    have d : pd (unitOf j k) G x^2 ≤ 0.0002*pd (unit k) g (x j)^2 := by
      apply le_of_mul_le_mul_left _ (pow_pos gp 2)
      --> ⊢ G x ^ 2 * pd (unitOf j k) G x ^ 2 ≤ G x ^ 2 * (2e-4 * pd (unit k) g (x j) ^ 2)
      rw [← mul_pow,a]; /-> ⊢ (-(g (x j) * pd (unit k) g (x j))) ^ 2 ≤ G x ^ 2 * (2e-4 * pd (unit k) g (x j) ^ 2) -/ linear_combination pd (unit k) g (x j)^2*c
    simp only [b,sum_add_distrib,← sum_mul,sum_ite_eq',mem_univ,if_true, pd_mul (dG x) (df x)]
    --> ⊢ (∑ i, g (x i) ^ 2) * pd (unitOf j k) f x ^ 2 + (pd (unit k) g (x j) ^ 2 * f x ^ 2 + 2 * g (x j) * pd (unit k) g (x j) * f x * pd (unitOf j k) f x) + (pd (unitOf j k) G x * f x + G x * pd (unitOf j k) f x) ^ 2 ≤ …
    linear_combination f x^2*d + 2*f x*pd (unitOf j k) f x*a + pd (unitOf j k) f x^2*G2 x
  have pw x : ∑ i, (T i x + rest i (fun x => V x - A i x) (fun x => g (x i)*f x) x) ≤ M*den V f x - den V (fun x => G x*f x) x := by
    have e i : T i x + rest i (fun x => V x - A i x) (fun x => g (x i)*f x) x = (∑ j, gradSqOf j (fun x => g (x i)*f x) x)/2 + V x*f x^2*g (x i)^2 - 0.5001*f x^2*gradSq g (x i) := by
      simp [T,rest]; /-> ⊢ gradSqOf i (fun x => g (x i) * f x) x / 2 + A i x * (g (x i) * f x) ^ 2 - 0.5001 * gradSq g (x i) * f x ^ 2 + ((∑ j, … - gradSqOf i (fun x => g (x i) * f x) x) / 2 + (V x - A i x) * (g (x i) * f x) ^ 2) = (∑ j, gradSqOf j (fun x => g (x i) * f x) x) / 2 + V x * f x ^ 2 * g (x i) ^ 2 - 0.5001 * f x ^ 2 * gradSq g (x i) -/ ring
    have k2 j : ∑ i, gradSqOf j (fun x => g (x i)*f x) x + gradSqOf j (fun x => G x*f x) x ≤ M*gradSqOf j f x+1.0002*f x^2*gradSq g (x j) := by
      simp only [gradSqOf,gradSq,Fin.sum_univ_three,sum_add_distrib]; linarith [k1 x j 0,k1 x j 1,k1 x j 2]
    have := sum_le_sum (s:=univ) fun j _ => k2 j
    --> this : ∑ i, (∑ i_1, gradSqOf i (fun x => g (x i_1) * f x) x + gradSqOf i (fun x => G x * f x) x) ≤ ∑ i, (M * gradSqOf i f x + 1.0002 * f x ^ 2 * gradSq g (x i))
    simp only [e]
    --> ⊢ ∑ x_1, ((∑ j, gradSqOf j (fun x => g (x x_1) * f x) x) / 2 + V x * f x ^ 2 * g (x x_1) ^ 2 - 0.5001 * f x ^ 2 * gradSq g (x x_1)) ≤ …
    simp only [sum_add_distrib,sum_sub_distrib,← mul_sum,← sum_div,den] at this ⊢
    --> this : ∑ x_1, ∑ i, gradSqOf x_1 (fun x => g (x i) * f x) x + ∑ x_1, gradSqOf x_1 (fun x => G x * f x) x ≤ M * ∑ i, gradSqOf i f x + 1.0002 * f x ^ 2 * ∑ i, gradSq g (x i)
    --> ⊢ (∑ i, ∑ j, gradSqOf j (fun x => g (x i) * f x) x) / 2 + V x * f x ^ 2 * ∑ i, g (x i) ^ 2 - 0.5001 * f x ^ 2 * ∑ i, gradSq g (x i) ≤ M * ((∑ j, gradSqOf j f x) / 2 + V x * f x ^ 2) - ((∑ j, gradSqOf j (fun x => G x * f x) x) / 2 + V x * (G x * f x) ^ 2)
    rw [sum_comm] at this
    --> this : ∑ y, ∑ x_1, gradSqOf x_1 (fun x => g (x y) * f x) x + … ≤ …
    linear_combination this/2 + V x*f x^2*G2 x
  have ii i := (iT i).fun_add (ir i)
  --> ii : ∀ (i : Fin (N + 1)), Integrable (fun i_1 => T i i_1 + rest i (fun x => V x - A i x) (fun x => g (x i) * f x) i_1) volume
  have := integral_mono (integrable_finsetSum _ fun i _ => ii i) (((den_int hV hf).const_mul M).sub (den_int hV tG)) pw
  --> this : ∫ (x : Config (N + 1)), ∑ i, (T i x + rest i (fun x => V x - A i x) (fun x => g (x i) * f x) x) ≤ ∫ (x : Config (N + 1)), ((fun x => M * den V f x) - den V fun x => G x * f x) x
  rw [integral_sub' ((den_int hV hf).const_mul M) (den_int hV tG), integral_const_mul, integral_finsetSum _ fun i _ => ii i] at this
  --> this : ∑ i, ∫ (a : Config (N + 1)), T i a + rest i (fun x => V x - A i x) (fun x => g (x i) * f x) a ≤ (M * ∫ (a : Config (N + 1)), den V f a) - ∫ (a : Config (N + 1)), den V (fun x => G x * f x) a
  simp only [integral_add (iT _) (ir _),sum_add_distrib] at this
  --> this : (∑ x, ∫ (a : Config (N + 1)), T x a) + ∑ x, ∫ (a : Config (N + 1)), rest x (fun x_1 => V x_1 - A x x_1) (fun x_1 => g (x_1 x) * f x_1) a ≤ …
  show ∑ i, ∫ x, T i x ≤ _
  --> ⊢ ∑ i, ∫ (x : Config (N + 1)), T i x ≤ M * ∫ (x : Config (N + 1)), den V f x
  linarith [sum_nonneg (s:=univ) fun i _ => r0 i]

def KK (w r : ℝ) : ℝ := softCoulomb (1/√w) r
lemma ons (x : Config N) (hx : ∀ i j, i ≠ j → x i ≠ x j) (g w : Fin N → ℝ) (hw : ∀ i, 0 < w i) (s : Finset ℕ) (q v : ℕ → ℝ) (p : ℕ → Space) (hv : ∀ a, 0 < v a) :
    ∑ i, (2*g i*(∑ a ∈ s, q a*KK (w i+v a) ‖x i-p a‖) - g i^2*KK (w i+w i) 0) - ∑ a ∈ s, ∑ b ∈ s, q a*KK (v a+v b) ‖p a-p b‖*q b ≤ ∑ i, (∑ j, 1/‖x i-x j‖)*g i^2 := by
  have h := (posKernel_cloud_coulomb (Sum.elim x p) (s:=Sum.elim w v) (by rintro (a|a); exacts [hw a,hv a])).sum_nonneg (univ.disjSum s) (Sum.elim g fun a => -q a) id
  --> h : 0 ≤ ∑ i ∈ univ.disjSum s, ∑ j ∈ univ.disjSum s, Sum.elim g (fun a => -q a) i * softCoulomb (1 / √(Sum.elim w v (id i) + Sum.elim w v (id j))) ‖Sum.elim x p (id i) - Sum.elim x p (id j)‖ * Sum.elim g (fun a => -q a) j
  simp only [sum_disjSum,id,Sum.elim_inl,Sum.elim_inr,sum_add_distrib,← KK.eq_1,neg_mul,mul_neg,neg_neg,sum_neg_distrib] at h
  --> h : 0 ≤ ∑ x_1, ∑ x_2, g x_1 * KK (w x_1 + w x_2) ‖x x_1 - x x_2‖ * g x_2 + -∑ x_1 ∈ s, ∑ x_2, q x_1 * KK (v x_1 + w x_2) ‖p x_1 - x x_2‖ * g x_2 + -(∑ x_1, ∑ x_2 ∈ s, g x_1 * KK (w x_1 + v x_2) ‖x x_1 - p x_2‖ * q x_2 + -∑ x ∈ s, ∑ x_1 ∈ s, q x * KK (v x + v x_1) ‖p x - p x_1‖ * q x_1)
  have a i j : g i*KK (w i+w j) ‖x i-x j‖*g j ≤ (1/‖x i-x j‖*g i^2 + 1/‖x j-x i‖*g j^2)/2 + if j = i then g i^2*KK (w i+w i) 0 else 0 := by
    split_ifs with e
    --> e : j = i  ⊢ … ≤ … + g i ^ 2 * KK (w i + w i) 0
    · simp [e]; /-> ⊢ g i * KK (w i + w i) 0 * g i ≤ g i ^ 2 * KK (w i + w i) 0 -/ linarith
    --> e : ¬j = i
    --> ⊢ g i * KK (w i + w j) ‖x i - x j‖ * g j ≤ (1 / ‖x i - x j‖ * g i ^ 2 + 1 / ‖x j - x i‖ * g j ^ 2) / 2 + 0
    have a : KK (w i+w j) ‖x i-x j‖ ≤ _ := softCoulomb_le _ (norm_sub_pos_iff.2 (hx j i e).symm)
    --> a : KK (w i + w j) ‖x i - x j‖ ≤ 1 / ‖x i - x j‖
    have b : 0 ≤ KK (w i+w j) ‖x i-x j‖ := softCoulomb_nonneg (by positivity) _
    rw [norm_sub_rev (x j)]
    --> ⊢ g i * KK (w i + w j) ‖x i - x j‖ * g j ≤ (1 / ‖x i - x j‖ * g i ^ 2 + 1 / ‖x i - x j‖ * g j ^ 2) / 2 + 0
    linear_combination (g i^2+g j^2)/2*a + (g i-g j)^2/2*b
  have b := sum_le_sum (s:=univ) fun i _ => sum_le_sum (s:=univ) fun j _ => a i j
  --> b : ∑ i, ∑ i_1, g i * KK (w i + w i_1) ‖x i - x i_1‖ * g i_1 ≤ ∑ i, ∑ i_1, ((1 / ‖x i - x i_1‖ * g i ^ 2 + 1 / ‖x i_1 - x i‖ * g i_1 ^ 2) / 2 + if i_1 = i then g i ^ 2 * KK (w i + w i) 0 else 0)
  simp only [sum_add_distrib,← sum_div,sum_ite_eq',mem_univ,if_true] at b
  --> b : … ≤ (∑ x_1, ∑ x_2, 1 / ‖x x_1 - x x_2‖ * g x_1 ^ 2 + ∑ x_1, ∑ x_2, 1 / ‖x x_2 - x x_1‖ * g x_2 ^ 2) / 2 + ∑ x, g x ^ 2 * KK (w x + w x) 0
  rw [sum_comm (f:=fun i j => 1/‖x j-x i‖*g j^2)] at b
  --> b : … ≤ (… + ∑ y, ∑ x_1, 1 / ‖x y - x x_1‖ * g y ^ 2) / 2 + ∑ x, g x ^ 2 * KK (w x + w x) 0
  have c : ∑ i, 2*g i*(∑ a ∈ s, q a*KK (w i+v a) ‖x i-p a‖) = ∑ i, ∑ a ∈ s, g i*KK (w i+v a) ‖x i-p a‖*q a + ∑ a ∈ s, ∑ i, q a*KK (v a+w i) ‖p a-x i‖*g i := by
    rw [sum_comm (s:=s)]; simp only [mul_sum,← sum_add_distrib]
    --> ⊢ ∑ x_1, ∑ i ∈ s, 2 * g x_1 * (q i * KK (w x_1 + v i) ‖x x_1 - p i‖) = ∑ x_1, ∑ x_2 ∈ s, (g x_1 * KK (w x_1 + v x_2) ‖x x_1 - p x_2‖ * q x_2 + q x_2 * KK (v x_2 + w x_1) ‖p x_2 - x x_1‖ * g x_1)
    refine sum_congr rfl fun i _ => sum_congr rfl fun a _ => ?_
    --> i : Fin N;  x✝¹ : i ∈ univ;  a : ℕ;  x✝ : a ∈ s
    --> ⊢ 2 * g i * (q a * KK (w i + v a) ‖x i - p a‖) = g i * KK (w i + v a) ‖x i - p a‖ * q a + q a * KK (v a + w i) ‖p a - x i‖ * g i
    rw [add_comm (v a),norm_sub_rev (p a)]; /-> ⊢ … = … + q a * KK (w i + v a) ‖x i - p a‖ * g i -/ ring
  rw [sum_sub_distrib,c]; simp only [sum_mul]; /-> ⊢ ∑ i, ∑ a ∈ s, g i * KK (w i + v a) ‖x i - p a‖ * q a + ∑ a ∈ s, ∑ i, q a * KK (v a + w i) ‖p a - x i‖ * g i - ∑ x, g x ^ 2 * KK (w x + w x) 0 - … ≤ ∑ x_1, ∑ i, 1 / ‖x x_1 - x i‖ * g x_1 ^ 2 -/ linarith

lemma diff (L L') (hL : ∀ y, 0 ≤ pot L y) {g Y : Space → ℝ} (hg : ContDiff ℝ (⊤:ℕ∞) g) (tg : Tempered g) (B : ℝ) (hB : ∀ y, g y^2 ≤ B)
    (hY : Weight Y) (C ε : ℝ)
    (h1 : ∀ f : Config (N+1) → ℝ, Test f → Pauli up f → ∫ x, f x^2 = 1 → -C ≤ ∑ i, ∫ x, (gradSqOf i (fun x => g (x i)*f x) x/2 + Y (x i)*f x^2))
    (s : Finset ℕ) (q v : ℕ → ℝ) (p : ℕ → Space) (hv : ∀ a, 0 < v a)
    (h2 : ∀ᵐ y, ∃ w > 0, Y y + pot L y*g y^2 + 0.5001*gradSq g y + (pot L y - pot L' y) - ε ≤ 2*|g y| * (∑ a ∈ s, q a*KK (w+v a) ‖y-p a‖) - g y^2*KK (w+w) 0) :
    (molecule (N+1) up L').groundEnergy - (molecule (N+1) up L).groundEnergy ≤ C + (nuclearRepulsion L' - nuclearRepulsion L + (N+1)*ε + ∑ a ∈ s, ∑ b ∈ s, q a*KK (v a+v b) ‖p a-p b‖*q b) := by
  generalize hD : nuclearRepulsion L' - nuclearRepulsion L + (N+1)*ε + ∑ a ∈ s, ∑ b ∈ s, q a*KK (v a+v b) ‖p a-p b‖*q b = D
  --> D : ℝ
  --> hD : nuclearRepulsion L' - nuclearRepulsion L + (↑N + 1) * ε + ∑ a ∈ s, ∑ b ∈ s, q a * KK (v a + v b) ‖p a - p b‖ * q b = D
  --> ⊢ (molecule (N + 1) up L').groundEnergy - (molecule (N + 1) up L).groundEnergy ≤ C + D
  obtain ⟨M,M0,hM⟩ := loc (N:=N) (up:=up) L hL hg tg B hB
  --> M : ℝ;  M0 : M > 0
  --> hM : ∀ (f : (Fin (N + 1) → Space) → ℝ), Test f → Pauli up f → ∑ i, ∫ (x : Config (N + 1)), gradSqOf i (fun x => g (x i) * f x) x / 2 + (∑ j, 1 / ‖x i - x j‖ - pot L (x i)) * (g (x i) * f x) ^ 2 - 0.5001 * gradSq g (x i) * f x ^ 2 ≤ M * ((molecule (N + 1) up L).energy f - (molecule (N + 1) up L).groundEnergy * ∫ (x : Fin (N + 1) → Space), f x ^ 2)
  suffices H : ((molecule (N+1) up L').groundEnergy + M*(molecule (N+1) up L).groundEnergy - C - D)/(M+1) ≤ (molecule (N+1) up L).groundEnergy by
    --> H : ((molecule (N + 1) up L').groundEnergy + M * (molecule (N + 1) up L).groundEnergy - C - D) / (M + 1) ≤ (molecule (N + 1) up L).groundEnergy
    rw [div_le_iff₀ (by positivity)] at H; /-> H : … - D ≤ … * (M + 1) -/ linarith
  refine (regular_molecule _ _ _).le_groundEnergy_iff_states.2 fun f ⟨a,b,hP,n⟩ => ?_
  --> f : (Fin (N + 1) → Space) → ℝ;  x✝ : (molecule (N + 1) up L).IsState f;  a : ContDiff ℝ (↑⊤) f
  --> b : HasCompactSupport f;  hP : (molecule (N + 1) up L).Allowed f
  --> n : ∫ (x : Fin (N + 1) → Space), f x ^ 2 = 1  ⊢ … ≤ (molecule (N + 1) up L).energy f
  have hf : Test f := ⟨a,b⟩
  clear a b
  have a := hM f hf hP
  --> a : ∑ i, ∫ (x : Config (N + 1)), gradSqOf i (fun x => g (x i) * f x) x / 2 + (∑ j, 1 / ‖x i - x j‖ - pot L (x i)) * (g (x i) * f x) ^ 2 - 0.5001 * gradSq g (x i) * f x ^ 2 ≤ M * ((molecule (N + 1) up L).energy f - (molecule (N + 1) up L).groundEnergy * ∫ (x : Fin (N + 1) → Space), f x ^ 2)
  have b := h1 f hf hP n
  --> b : -C ≤ ∑ i, ∫ (x : Config (N + 1)), gradSqOf i (fun x => g (x i) * f x) x / 2 + Y (x i) * f x ^ 2
  have c := (regular_molecule _ up L').atLeast f hf hP
  --> c : (molecule (N + 1) up L').groundEnergy * ∫ (x : Fin (N + 1) → Space), f x ^ 2 ≤ (molecule (N + 1) up L').energy f
  have ti i : Test fun x => g (x i)*f x := ⟨ContDiff.mul (by fun_prop) hf.1, hf.2.mul_left⟩
  have qq i (U F f : Config (N+1) → ℝ) (_ : Weight U) (_ : Test F) (_ : Test f) : Integrable fun x => gradSqOf i F x/2+U x*f x^2 := by fun_prop
  have i1 i := qq i _ _ _ (wi hY i) (ti i) hf
  --> i1 : ∀ (i : Fin (N + 1)), Integrable (fun x => gradSqOf i (fun x => g (x i) * f x) x / 2 + Y (x i) * f x ^ 2) volume
  have i2 i : Integrable fun x : Config (N+1) => gradSqOf i (fun x => g (x i)*f x) x/2 + ((∑ j, 1/‖x i-x j‖) - pot L (x i))*(g (x i)*f x)^2 - 0.5001*gradSq g (x i)*f x^2 :=
    (qq i _ _ _ (Weight.sub (by fun_prop) (wi (wpot L) i)) (ti i) (ti i)).sub (by fun_prop)
  rw [← integral_finsetSum _ fun i _ => i1 i] at b
  --> b : -C ≤ ∫ (a : Config (N + 1)), ∑ i, (gradSqOf i (fun x => g (x i) * f x) a / 2 + Y (a i) * f a ^ 2)
  rw [← integral_finsetSum _ fun i _ => i2 i] at a
  --> a : ∫ (a : Config (N + 1)), ∑ i, (gradSqOf i (fun x => g (x i) * f x) a / 2 + (∑ j, 1 / ‖a i - a j‖ - pot L (a i)) * (g (a i) * f a) ^ 2 - 0.5001 * gradSq g (a i) * f a ^ 2) ≤ …
  have j1 := integrable_finsetSum univ fun i _ => i1 i
  --> j1 : Integrable (fun a => ∑ i, (gradSqOf i (fun x => g (x i) * f x) a / 2 + Y (a i) * f a ^ 2)) volume
  have j2 := integrable_finsetSum univ fun i _ => i2 i
  --> j2 : Integrable (fun a => ∑ i, (gradSqOf i (fun x => g (x i) * f x) a / 2 + (∑ j, 1 / ‖a i - a j‖ - pot L (a i)) * (g (a i) * f a) ^ 2 - 0.5001 * gradSq g (a i) * f a ^ 2)) volume
  have j L E := den_int (V:=fun x => (molecule (N+1) up L).potential x - E) (by fun_prop) hf
  --> j : ∀ (L : List (ℝ × Space)) (E : ℝ), Integrable (den (fun x => (molecule (N + 1) up L).potential x - E) f) volume
  have k := integral_mono_ae (j1.add (j L' D)) (j2.add (j L 0)) (by
    --> ⊢ (fun a => ∑ i, (gradSqOf i (fun x => g (x i) * f x) a / 2 + Y (a i) * f a ^ 2)) + den (fun x => (molecule (N + 1) up L').potential x - D) f ≤ᵐ[volume] (fun a => ∑ i, (gradSqOf i (fun x => g (x i) * f x) a / 2 + (∑ j, 1 / ‖a i - a j‖ - pot L (a i)) * (g (a i) * f a) ^ 2 - 0.5001 * gradSq g (a i) * f a ^ 2)) + den (fun x => (molecule (N + 1) up L).potential x - 0) f
    filter_upwards [ae_distinct, ae_all_iff.2 (ae_particle (N:=N+1) h2)] with x hx h
    --> x : Config (N + 1);  hx : ∀ (i j : Fin (N + 1)), i ≠ j → x i ≠ x j
    --> h : ∀ (i : Fin (N + 1)), ∃ w > 0, Y (x i) + pot L (x i) * g (x i) ^ 2 + 0.5001 * gradSq g (x i) + (pot L (x i) - pot L' (x i)) - ε ≤ 2 * |g (x i)| * ∑ a ∈ s, q a * KK (w + v a) ‖x i - p a‖ - g (x i) ^ 2 * KK (w + w) 0
    --> ⊢ ((fun a => ∑ i, (gradSqOf i (fun x => g (x i) * f x) a / 2 + Y (a i) * f a ^ 2)) + den (fun x => (molecule (N + 1) up L').potential x - D) f) x ≤ ((fun a => ∑ i, (gradSqOf i (fun x => g (x i) * f x) a / 2 + (∑ j, 1 / ‖a i - a j‖ - pot L (a i)) * (g (a i) * f a) ^ 2 - 0.5001 * gradSq g (a i) * f a ^ 2)) + den (fun x => (molecule (N + 1) up L).potential x - 0) f) x
    choose w hw h using h
    --> w : Fin (N + 1) → ℝ;  hw : ∀ (i : Fin (N + 1)), w i > 0
    --> h : ∀ (i : Fin (N + 1)), … ≤ 2 * |g (x i)| * ∑ a ∈ s, q a * KK (w i + v a) ‖x i - p a‖ - g (x i) ^ 2 * KK (w i + w i) 0
    have o := ons x hx (fun i => |g (x i)|) w hw s q v p hv
    --> o : ∑ i, (2 * |g (x i)| * ∑ a ∈ s, q a * KK (w i + v a) ‖x i - p a‖ - |g (x i)| ^ 2 * KK (w i + w i) 0) - ∑ a ∈ s, ∑ b ∈ s, q a * KK (v a + v b) ‖p a - p b‖ * q b ≤ ∑ i, (∑ j, 1 / ‖x i - x j‖) * |g (x i)| ^ 2
    simp only [sq_abs] at o
    --> o : ∑ x_1, (2 * |g (x x_1)| * ∑ a ∈ s, q a * KK (w x_1 + v a) ‖x x_1 - p a‖ - g (x x_1) ^ 2 * KK (w x_1 + w x_1) 0) - … ≤ ∑ x_1, (∑ j, 1 / ‖x x_1 - x j‖) * g (x x_1) ^ 2
    have t := sum_le_sum (s:=univ) fun i _ => h i
    --> t : ∑ i, (Y (x i) + pot L (x i) * g (x i) ^ 2 + 0.5001 * gradSq g (x i) + (pot L (x i) - pot L' (x i)) - ε) ≤ ∑ i, (2 * |g (x i)| * ∑ a ∈ s, q a * KK (w i + v a) ‖x i - p a‖ - g (x i) ^ 2 * KK (w i + w i) 0)
    have t := (sub_le_sub_right t _).trans o
    --> t : … - ∑ a ∈ s, ∑ b ∈ s, q a * KK (v a + v b) ‖p a - p b‖ * q b ≤ ∑ x_1, (∑ j, 1 / ‖x x_1 - x j‖) * g (x x_1) ^ 2
    simp only [Pi.add_apply,den,poteq,mul_pow,← mul_assoc,sub_mul,sum_add_distrib,sum_sub_distrib,← sum_mul,sum_const,card_univ,Fintype.card_fin,nsmul_eq_mul] at t ⊢
    --> t : ∑ x_1, Y (x x_1) + ∑ x_1, pot L (x x_1) * g (x x_1) ^ 2 + ∑ x_1, 0.5001 * gradSq g (x x_1) + (∑ x_1, pot L (x x_1) - ∑ x_1, pot L' (x x_1)) - ↑(N + 1) * ε - … ≤ …
    --> ⊢ (long)
    push_cast at t
    --> t : … - (↑N + 1) * ε - … ≤ …  ⊢ (long)
    linear_combination f x^2*t + f x^2*hD)
  --> k : ∫ (x : Config (N + 1)), ((fun a => ∑ i, (gradSqOf i (fun x => g (x i) * f x) a / 2 + Y (a i) * f a ^ 2)) + den (fun x => (molecule (N + 1) up L').potential x - D) f) x ≤ ∫ (x : Config (N + 1)), ((fun a => ∑ i, (gradSqOf i (fun x => g (x i) * f x) a / 2 + (∑ j, 1 / ‖a i - a j‖ - pot L (a i)) * (g (a i) * f a) ^ 2 - 0.5001 * gradSq g (a i) * f a ^ 2)) + den (fun x => (molecule (N + 1) up L).potential x - 0) f) x
  rw [integral_add' j1 (j _ _), integral_add' j2 (j _ _), den_eq _ _ hf, den_eq _ _ hf] at k
  --> k : (∫ (a : Config (N + 1)), …) + ((molecule (N + 1) up L').energy f - D * ∫ (x : Config (N + 1)), f x ^ 2) ≤ (∫ (a : Config (N + 1)), …) + ((molecule (N + 1) up L).energy f - 0 * ∫ (x : Config (N + 1)), f x ^ 2)
  rw [n] at k a c
  --> a : … ≤ M * ((molecule (N + 1) up L).energy f - … * 1)
  --> c : (molecule (N + 1) up L').groundEnergy * 1 ≤ (molecule (N + 1) up L').energy f
  --> k : … + ((molecule (N + 1) up L').energy f - D * 1) ≤ … + ((molecule (N + 1) up L).energy f - 0 * 1)
  rw [div_le_iff₀ (by positivity)]; /-> ⊢ … - D ≤ (molecule (N + 1) up L).energy f * (M + 1) -/ linarith
end W
end
end

-- Module Cell
def Cell.Facts : Prop :=
  (∀ «a» : ℕ, «a» < (56 : ℕ) → (((0 : ℝ) ≤ (Numerics.«Zc» «a»)) ∧ ((Numerics.«Zc» «a») ≤ (9 : ℝ)))) ∧
  (∀ «s» : ℕ, «s» < (2 : ℕ) → (∀ «a» : ℕ, «a» < (28 : ℕ) → (((|(Numerics.«ga» «s» «a»)|) ≤ (10 : ℝ)) ∧ (((|(Numerics.«gz» «s» «a»)|) ≤ (100 : ℝ)) ∧ (((0.0001 : ℝ) ≤ … (the rest restates the numerics in Lean)
section
noncomputable section
namespace W
open QM Finset Numerics
def Nr (x m h : ℝ) := |x-m| ≤ h
section
variable {x m h y n k : ℝ}
lemma Nr.up (a : Nr x m h) : |x| ≤ |m|+h := by unfold Nr at a; linarith [abs_sub_abs_le_abs_sub x m]
lemma Nr.b (a : Nr x m h) : m-h ≤ x ∧ x ≤ m+h := by have := abs_le.1 a; constructor <;> linarith
lemma Nr.cm (a : Nr x m h) (c) : Nr (c*x) (c*m) (|c| * h) := by
  unfold Nr at *; rw [← mul_sub,abs_mul]; gcongr
lemma Nr.sub (a : Nr x m h) (b : Nr y n k) : Nr (x-y) (m-n) (h+k) := abs_le.2 (by constructor <;> linarith [a.b,b.b])
lemma Nr.mul (a : Nr x m h) (b : Nr y n k) : Nr (x*y) (m*n) ((|m|+h)*k+h*|n|) := by
  have := mul_le_mul_of_nonneg_right a.up ((abs_nonneg _).trans b)
  --> this : |x| * k ≤ (|m| + h) * k
  exact abs_le.2 (by constructor <;> linarith [(a.cm n).b,(b.cm x).b])
lemma Nr.sum {x m h : ℕ → ℝ} (n) (c : ℕ → ℝ) (a : ∀ i, Nr (x i) (m i) (h i)) : Nr (∑ i ∈ range n, c i*x i) (∑ i ∈ range n, c i*m i) (∑ i ∈ range n, |c i| * h i) := by
  rw [Nr,← sum_sub_distrib]; /-> ⊢ |∑ x_1 ∈ range n, (c x_1 * x x_1 - c x_1 * m x_1)| ≤ ∑ i ∈ range n, |c i| * h i -/ exact (abs_sum_le_sum_abs _ _).trans (sum_le_sum fun i _ => (a i).cm _)
lemma Nr.exp (a : Nr x m h) : Nr (Real.exp x) (Real.exp m) (Real.exp m*(Real.exp h-1)) := by
  have b : Nr (Real.exp (x-m)) 1 (Real.exp h-1) := abs_le.2 (by constructor <;> linarith [a.b,Real.add_one_le_exp h,Real.add_one_le_exp (x-m),Real.exp_le_exp.2 (abs_le.1 a).2])
  simpa [← Real.exp_add] using b.cm (Real.exp m)
lemma Nr.sq (a : Nr x m h) : (x-m)^2 ≤ h^2 := sq_le_sq' (abs_le.1 a).1 (abs_le.1 a).2
lemma Nr.c1 (a : Nr x m h) : 2*(1-Real.cos (x-m)) ≤ h^2 := by linarith [a.sq,Real.one_sub_sq_div_two_le_cos (x:=x-m)]
lemma Nr.cos (a : Nr x m h) : Nr (Real.cos x) (Real.cos m) (hcos m h) := by
  have b : Nr (Real.cos (x-m)) 1 (h^2/2) := abs_le.2 (by constructor <;> linarith [a.c1,Real.cos_le_one (x-m)])
  have c : Nr (Real.sin (x-m)) 0 h := by rw [Nr,sub_zero]; /-> ⊢ |Real.sin (x - m)| ≤ h -/ exact Real.abs_sin_le_abs.trans a
  have e := Real.cos_add m (x-m)
  --> e : Real.cos (m + (x - m)) = Real.cos m * Real.cos (x - m) - Real.sin m * Real.sin (x - m)
  rw [add_sub_cancel] at e
  --> e : Real.cos x = Real.cos m * Real.cos (x - m) - Real.sin m * Real.sin (x - m)
  have := mul_le_mul_of_nonneg_right (Real.abs_cos_le_one m) (sq_nonneg h)
  --> this : |Real.cos m| * h ^ 2 ≤ 1 * h ^ 2
  unfold hcos
  --> ⊢ Nr (Real.cos x) (Real.cos m) (|Real.sin m| * h + h ^ 2 / 2)
  exact abs_le.2 (by constructor <;> linarith [(b.cm (Real.cos m)).b,(c.cm (Real.sin m)).b])
lemma cov (f : ℕ → ℝ) (n) (a : f 0 ≤ x) (b : x ≤ f (n+1)) : ∃ k < n+1, f k ≤ x ∧ x ≤ f (k+1) := by
  induction n with
  | zero => exact ⟨0,by simp,a,b⟩
  | succ n ih =>
    rcases le_total x (f (n+1)) with h|h
    · obtain ⟨k,p,q⟩ := ih h; exact ⟨k,by omega,q⟩
    · exact ⟨n+1,by omega,h,b⟩
lemma Nr.split (a : Nr x m h) (n : ℕ) : ∃ k < n+1, Nr x (ctr m h n k) (hw h n) := by
  have e : ((n:ℝ)+1)*hw h n = h := by unfold hw; /-> ⊢ (↑n + 1) * (h / (↑n + 1)) = h -/ field_simp
  obtain ⟨k,p,q,r⟩ := cov (x:=x) (fun k => m-h+2*k*hw h n) n (by push_cast; linarith [a.b]) (by push_cast; /-> ⊢ x ≤ m - h + 2 * (↑n + 1) * hw h n -/ linarith [a.b])
  --> k : ℕ;  p : k < n + 1;  q : m - h + 2 * ↑k * hw h n ≤ x;  r : x ≤ m - h + 2 * ↑(k + 1) * hw h n
  push_cast at r
  --> r : x ≤ m - h + 2 * (↑k + 1) * hw h n
  exact ⟨k,p,abs_le.2 (by unfold ctr; /-> ⊢ -hw h n ≤ x - (m - h + (2 * ↑k + 1) * hw h n) ∧ x - (m - h + (2 * ↑k + 1) * hw h n) ≤ hw h n -/ constructor <;> linarith)⟩
lemma shift (n) (c : ℕ → ℝ) (x m : ℝ) : ∑ k ∈ range n, c k*x^k = ∑ i ∈ range n, (∑ k ∈ range n, c k*(Bin k i*m^(k-i)))*(x-m)^i := by
  simp only [sum_mul]; rw [sum_comm]; refine sum_congr rfl fun k hk => ?_
  --> k : ℕ;  hk : k ∈ range n
  --> ⊢ c k * x ^ k = ∑ x_1 ∈ range n, c k * (Bin k x_1 * m ^ (k - x_1)) * (x - m) ^ x_1
  have := add_pow (x-m) m k
  --> this : (x - m + m) ^ k = ∑ m_1 ∈ range (k + 1), (x - m) ^ m_1 * m ^ (k - m_1) * ↑(k.choose m_1)
  rw [sub_add_cancel,sum_subset (range_mono (show k+1 ≤ n from mem_range.1 hk)) (fun i _ h => by simp [Nat.choose_eq_zero_of_lt (show k < i by simpa using h)])] at this
  --> this : x ^ k = ∑ x_1 ∈ range n, (x - m) ^ x_1 * m ^ (k - x_1) * ↑(k.choose x_1)
  rw [this,mul_sum]; /-> ⊢ ∑ i ∈ range n, c k * ((x - m) ^ i * m ^ (k - i) * ↑(k.choose i)) = … -/ exact sum_congr rfl fun _ _ => by unfold Bin; /-> x✝ : x✝¹ ∈ range n  ⊢ c k * ((x - m) ^ x✝¹ * m ^ (k - x✝¹) * ↑(k.choose x✝¹)) = c k * (↑(k.choose x✝¹) * m ^ (k - x✝¹)) * (x - m) ^ x✝¹ -/ ring
lemma plow (s) (a : Nr x m h) (b : Nr y n k) : pLow s m h n k ≤ ∑ p ∈ range 15, ∑ i ∈ range 21, Pc s i p*(x^i*y^p) := by
  have e : ∑ p ∈ range 15, ∑ i ∈ range 21, Pc s i p*(x^i*y^p) = ∑ i ∈ range 21, (∑ p ∈ range 15, (∑ k ∈ range 21, Pc s k p*(Bin k i*m^(k-i)))*y^p)*(x-m)^i := by
    simp only [sum_mul (range 15)]; rw [sum_comm (s:=range 21)]; refine sum_congr rfl fun p _ => ?_
    --> p : ℕ;  x✝ : p ∈ range 15
    --> ⊢ … = ∑ x_1 ∈ range 21, (∑ k ∈ range 21, Pc s k p * (Bin k x_1 * m ^ (k - x_1))) * y ^ p * (x - m) ^ x_1
    simp only [mul_right_comm _ (y^p),← mul_assoc _ _ (y^p)]
    --> ⊢ ∑ x_1 ∈ range 21, Pc s x_1 p * x ^ x_1 * y ^ p = ∑ x_1 ∈ range 21, … * (x - m) ^ x_1 * y ^ p
    rw [← sum_mul,← sum_mul,shift _ _ x m]
  have z (k i : ℕ) (A B : ℝ) : (if k < i then 0 else A*(Bin k i*B)) = A*(Bin k i*B) := by
    split_ifs with h
    --> a : Nr x m h✝;  h : k < i  ⊢ 0 = A * (Bin k i * B)
    · simp [Bin,Nat.choose_eq_zero_of_lt h]
    --> a : Nr x m h✝;  h : ¬k < i  ⊢ A * (Bin k i * B) = A * (Bin k i * B)
    · rfl
  simp only [pLow,Nat.cast_zero,z]
  --> ⊢ ∑ x ∈ range 21, (∑ x_1 ∈ range 15, (if x + x_1 = 0 then ∑ x_2 ∈ range 15, (∑ x_3 ∈ range 21, Pc s x_3 x_2 * (Bin x_3 x * m ^ (x_3 - x))) * (Bin x_2 x_1 * n ^ (x_2 - x_1)) else -|∑ x_2 ∈ range 15, (∑ x_3 ∈ range 21, Pc s x_3 x_2 * (Bin x_3 x * m ^ (x_3 - x))) * (Bin x_2 x_1 * n ^ (x_2 - x_1))|) * k ^ x_1) * h ^ x ≤ …
  rw [e]; refine sum_le_sum fun i _ => ?_
  --> i : ℕ;  x✝ : i ∈ range 21
  --> ⊢ (∑ x ∈ range 15, (if i + x = 0 then ∑ x_1 ∈ range 15, (∑ x ∈ range 21, Pc s x x_1 * (Bin x i * m ^ (x - i))) * (Bin x_1 x * n ^ (x_1 - x)) else -|∑ x_1 ∈ range 15, (∑ x ∈ range 21, Pc s x x_1 * (Bin x i * m ^ (x - i))) * (Bin x_1 x * n ^ (x_1 - x))|) * k ^ x) * h ^ i ≤ (∑ p ∈ range 15, (∑ k ∈ range 21, Pc s k p * (Bin k i * m ^ (k - i))) * y ^ p) * (x - m) ^ i
  rw [shift _ _ y n,sum_mul,sum_mul]; refine sum_le_sum fun j _ => ?_
  --> j : ℕ;  x✝ : j ∈ range 15
  --> ⊢ (if i + j = 0 then ∑ x ∈ range 15, (∑ x_1 ∈ range 21, Pc s x_1 x * (Bin x_1 i * m ^ (x_1 - i))) * (Bin x j * n ^ (x - j)) else -|∑ x ∈ range 15, (∑ x_1 ∈ range 21, Pc s x_1 x * (Bin x_1 i * m ^ (x_1 - i))) * (Bin x j * n ^ (x - j))|) * k ^ j * h ^ i ≤ (∑ k ∈ range 15, (∑ k_1 ∈ range 21, Pc s k_1 k * (Bin k_1 i * m ^ (k_1 - i))) * (Bin k j * n ^ (k - j))) * (y - n) ^ j * (x - m) ^ i
  have (B : ℝ) : (if i+j=0 then B else -|B|)*k^j*h^i ≤ B*(y-n)^j*(x-m)^i := by
    split_ifs with q
    --> q : i + j = 0  ⊢ B * k ^ j * h ^ i ≤ B * (y - n) ^ j * (x - m) ^ i
    · simp [show i=0 by omega,show j=0 by omega]
    --> q : ¬i + j = 0  ⊢ -|B| * k ^ j * h ^ i ≤ B * (y - n) ^ j * (x - m) ^ i
    have := (abs_nonneg _).trans b
    --> this : 0 ≤ k
    have : |B*(y-n)^j*(x-m)^i| ≤ |B| * k^j*h^i := by unfold Nr at a b; simp only [abs_mul,abs_pow]; /-> a : |x - m| ≤ h;  b : |y - n| ≤ k  ⊢ |B| * |y - n| ^ j * |x - m| ^ i ≤ |B| * k ^ j * h ^ i -/ gcongr
    linarith [abs_le.1 this]
  exact this _
lemma bt0 (h : 0 ≤ x) : 0 ≤ bt x := by unfold bt; /-> ⊢ 0 ≤ min (x / 0.9) 1 -/ positivity
lemma bt1 (x) : bt x ≤ 1 := min_le_right _ _
lemma emup (a : Nr x m h) (p : 0 ≤ x) : be x ≤ eUp m h ∧ bm x ≤ mUp m h := by
  obtain ⟨l,u⟩ := a.b
  --> l : m - h ≤ x;  u : x ≤ m + h
  unfold eUp mUp be bm
  --> ⊢ ((4 * bt x - 3 * bt x ^ 3) / max x 0.9 ≤ if 0.9 ≤ m - h then 1 / (m - h) else (4 * min ((m + h) / 0.9) 1 - 3 * min (max (m - h) 0 / 0.9) 1 ^ 3) / max (m - h) 0.9) ∧ (1 - bt x ^ 2) ^ 2 ≤ if 0.9 ≤ m - h then 0 else (1 - min (max (m - h) 0 / 0.9) 1 ^ 2) ^ 2
  split_ifs with q
  --> q : 0.9 ≤ m - h  ⊢ (4 * bt x - 3 * bt x ^ 3) / max x 0.9 ≤ 1 / (m - h) ∧ (1 - bt x ^ 2) ^ 2 ≤ 0
  · rw [show bt x = 1 from min_eq_right (by norm_num; linarith),max_eq_left (by linarith)]
    --> ⊢ (4 * 1 - 3 * 1 ^ 3) / x ≤ 1 / (m - h) ∧ (1 - 1 ^ 2) ^ 2 ≤ 0
    norm_num; /-> ⊢ x⁻¹ ≤ (m - h)⁻¹ -/ exact inv_anti₀ (by linarith) l
  --> q : ¬0.9 ≤ m - h  ⊢ … ≤ … ∧ (1 - bt x ^ 2) ^ 2 ≤ …
  have t0 := bt0 p
  --> t0 : 0 ≤ bt x
  have t2 : 0 ≤ 1-bt x^2 := by nlinarith [bt1 x]
  have a : min (max (m-h) 0/0.9) 1 ≤ bt x := by unfold bt; gcongr; /-> ⊢ max (m - h) 0 ≤ x -/ exact max_le l p
  have b : bt x ≤ min ((m+h)/0.9) 1 := by unfold bt; /-> ⊢ min (x / 0.9) 1 ≤ min ((m + h) / 0.9) 1 -/ gcongr
  have c : 0 ≤ 4*bt x-3*bt x^3 := by nlinarith
  constructor
  --> ⊢ (4 * bt x - 3 * bt x ^ 3) / max x 0.9 ≤ (4 * min ((m + h) / 0.9) 1 - 3 * min (max (m - h) 0 / 0.9) 1 ^ 3) / max (m - h) 0.9
  · trans (4*bt x-3*bt x^3)/max (m-h) 0.9 <;> gcongr
  --> ⊢ (1 - bt x ^ 2) ^ 2 ≤ (1 - min (max (m - h) 0 / 0.9) 1 ^ 2) ^ 2
  · gcongr
end
lemma n3 (x : Space) : ‖x‖ = √(x 0^2+x 1^2+x 2^2) := by simp [EuclideanSpace.norm_eq,Fin.sum_univ_three]
lemma n2 (x : Space) : ‖x‖^2 = x 0^2+x 1^2+x 2^2 := by rw [n3,Real.sq_sqrt (by positivity)]
def RR (s a : ℕ) : Space := !₂[Ra s a,Rb s a,Rc s a]
def BB (s : ℕ) : Space := !₂[Ba s,Bb s,Bc s]
def ax (z : ℝ) : Space := !₂[0,0,z]
def MM (s x) := ∑ a ∈ range 56, Zc a*bm ‖x-RR s a‖
def VV (s x) := ∑ a ∈ range 56, Zc a*be ‖x-RR s a‖+MM s x^2/2
lemma vok (hZ : ∀ a ∈ range 56, 0 ≤ Zc a) {s a b c h V M} {x : Space} (H : 0 ≤ vOk s a b c h V M) (d : ‖x- !₂[a,b,c]‖ ≤ h) : MM s x ≤ M ∧ VV s x ≤ V := by
  have n i : Nr ‖x-RR s i‖ (√((a-Ra s i)^2+(b-Rb s i)^2+(c-Rc s i)^2)) h := by
    have := abs_norm_sub_norm_le (x-RR s i) (!₂[a,b,c]-RR s i)
    --> this : |‖x - RR s i‖ - ‖!₂[a, b, c] - RR s i‖| ≤ ‖x - RR s i - (!₂[a, b, c] - RR s i)‖
    rw [sub_sub_sub_cancel_right,n3 (!₂[a,b,c]-RR s i)] at this
    --> this : |‖x - RR s i‖ - √((!₂[a, b, c] - RR s i).ofLp 0 ^ 2 + (!₂[a, b, c] - RR s i).ofLp 1 ^ 2 + (!₂[a, b, c] - RR s i).ofLp 2 ^ 2)| ≤ ‖x - !₂[a, b, c]‖
    exact this.trans d
  have e := sum_le_sum fun i hi => mul_le_mul_of_nonneg_left (emup (n i) (norm_nonneg _)).1 (hZ i hi)
  --> e : ∑ i ∈ range 56, Zc i * be ‖x - RR s i‖ ≤ ∑ i ∈ range 56, Zc i * eUp (√((a - Ra s i) ^ 2 + (b - Rb s i) ^ 2 + (c - Rc s i) ^ 2)) h
  have m : MM s x ≤ _ := sum_le_sum fun i hi => mul_le_mul_of_nonneg_left (emup (n i) (norm_nonneg _)).2 (hZ i hi)
  --> m : MM s x ≤ ∑ i ∈ range 56, Zc i * mUp (√((a - Ra s i) ^ 2 + (b - Rb s i) ^ 2 + (c - Rc s i) ^ 2)) h
  have m0 : 0 ≤ MM s x := sum_nonneg fun i hi => mul_nonneg (hZ i hi) (sq_nonneg _)
  have := pow_le_pow_left₀ m0 m 2
  --> this : MM s x ^ 2 ≤ (∑ i ∈ range 56, Zc i * mUp (√((a - Ra s i) ^ 2 + (b - Rb s i) ^ 2 + (c - Rc s i) ^ 2)) h) ^ 2
  simp only [vOk,le_min_iff] at H
  --> H : 0 ≤ M - ∑ x ∈ range 56, Zc x * mUp (√((a - Ra s x) ^ 2 + (b - Rb s x) ^ 2 + (c - Rc s x) ^ 2)) h ∧ 0 ≤ V - (∑ x ∈ range 56, Zc x * eUp (√((a - Ra s x) ^ 2 + (b - Rb s x) ^ 2 + (c - Rc s x) ^ 2)) h + (∑ x ∈ range 56, Zc x * mUp (√((a - Ra s x) ^ 2 + (b - Rb s x) ^ 2 + (c - Rc s x) ^ 2)) h) ^ 2 / 2)
  unfold VV; /-> ⊢ MM s x ≤ M ∧ ∑ a ∈ range 56, Zc a * be ‖x - RR s a‖ + MM s x ^ 2 / 2 ≤ V -/ constructor <;> linarith [H.1,H.2]
lemma polar (x : Space) (h : x ≠ 0) : ∃ t p, Nr t (Real.pi/2) (Real.pi/2) ∧ Nr p 0 Real.pi ∧ x 0 = ‖x‖*Real.sin t*Real.cos p ∧ x 1 = ‖x‖*Real.sin t*Real.sin p ∧ x 2 = ‖x‖*Real.cos t ∧ Real.cos t = cs x := by
  have p := norm_pos_iff.2 h
  --> p : 0 < ‖x‖
  have c := Real.cos_arccos (abs_le.1 (csb x)).1 (abs_le.1 (csb x)).2
  --> c : Real.cos (Real.arccos (cs x)) = cs x
  have a := Real.arccos_nonneg (cs x)
  --> a : 0 ≤ Real.arccos (cs x)
  have b := Real.arccos_le_pi (cs x)
  --> b : Real.arccos (cs x) ≤ Real.pi
  generalize Real.arccos (cs x) = t at *
  --> t : ℝ;  c : Real.cos t = cs x;  a : 0 ≤ t;  b : t ≤ Real.pi
  have z : x 2 = ‖x‖*Real.cos t := by rw [c,cs]; /-> ⊢ x.ofLp 2 = ‖x‖ * (x.ofLp 2 / ‖x‖) -/ field_simp
  have s := Real.sin_nonneg_of_nonneg_of_le_pi a b
  --> s : 0 ≤ Real.sin t
  have e : ‖x‖*Real.sin t = ‖(⟨x 0,x 1⟩:ℂ)‖ := by
    rw [← sq_eq_sq₀ (by positivity) (by positivity),Complex.sq_norm,Complex.normSq_mk,mul_pow,Real.sin_sq]
    --> ⊢ ‖x‖ ^ 2 * (1 - Real.cos t ^ 2) = x.ofLp 0 * x.ofLp 0 + x.ofLp 1 * x.ofLp 1
    have := n2 x; rw [z] at this; /-> this : ‖x‖ ^ 2 = x.ofLp 0 ^ 2 + x.ofLp 1 ^ 2 + (‖x‖ * Real.cos t) ^ 2 -/ linarith
  refine ⟨t,Complex.arg ⟨x 0,x 1⟩,abs_le.2 (by constructor <;> linarith),by simpa [Nr] using Complex.abs_arg_le_pi _,?_,?_,z,c⟩ <;> simp [e]
lemma sec {R T P r t p hr ht hp : ℝ} (R0 : 0 ≤ R) (a : Nr R r hr) (b : Nr T t ht) (c : Nr P p hp) :
    (R*T.sin*P.cos-r*t.sin*p.cos)^2+(R*T.sin*P.sin-r*t.sin*p.sin)^2+(R*T.cos-r*t.cos)^2 ≤ hr^2+(r+hr)*|r| *(ht^2+|t.sin| * hp^2) := by
  have u := a.b.2
  --> u : R ≤ r + hr
  have u0 := R0.trans u
  --> u0 : 0 ≤ r + hr
  have b1 : |2*(1-Real.cos (T-t))| ≤ ht^2 := by rw [abs_of_nonneg (by linarith [Real.cos_le_one (T-t)])]; /-> ⊢ 2 * (1 - Real.cos (T - t)) ≤ ht ^ 2 -/ exact b.c1
  have c1 : |2*(1-Real.cos (P-p))| ≤ hp^2 := by rw [abs_of_nonneg (by linarith [Real.cos_le_one (P-p)])]; /-> ⊢ 2 * (1 - Real.cos (P - p)) ≤ hp ^ 2 -/ exact c.c1
  have s := Real.abs_sin_le_one T
  --> s : |Real.sin T| ≤ 1
  have k : R*r*(2*(1-Real.cos (T-t))+T.sin*t.sin*(2*(1-Real.cos (P-p)))) ≤ (r+hr)*|r| *(ht^2+1*|t.sin| * hp^2) := by
    refine (le_abs_self _).trans ?_
    --> ⊢ |R * r * (2 * (1 - Real.cos (T - t)) + Real.sin T * Real.sin t * (2 * (1 - Real.cos (P - p))))| ≤ (r + hr) * |r| * (ht ^ 2 + 1 * |Real.sin t| * hp ^ 2)
    rw [abs_mul,abs_mul,abs_of_nonneg R0]; gcongr
    --> ⊢ |2 * (1 - Real.cos (T - t)) + …| ≤ ht ^ 2 + 1 * |Real.sin t| * hp ^ 2
    refine (abs_add_le _ _).trans (add_le_add b1 ?_)
    --> ⊢ |Real.sin T * Real.sin t * (2 * (1 - Real.cos (P - p)))| ≤ 1 * |Real.sin t| * hp ^ 2
    rw [abs_mul,abs_mul]; /-> ⊢ |Real.sin T| * |Real.sin t| * |2 * (1 - Real.cos (P - p))| ≤ 1 * |Real.sin t| * hp ^ 2 -/ gcongr
  simp only [Real.cos_sub] at k
  --> k : R * r * (2 * (1 - (Real.cos T * Real.cos t + Real.sin T * Real.sin t)) + Real.sin T * Real.sin t * (2 * (1 - (Real.cos P * Real.cos p + Real.sin P * Real.sin p)))) ≤ …
  linear_combination k+a.sq+R^2*T.sin^2*Real.sin_sq_add_cos_sq P+r^2*t.sin^2*Real.sin_sq_add_cos_sq p+R^2*Real.sin_sq_add_cos_sq T+r^2*Real.sin_sq_add_cos_sq t
lemma xz (x : Space) : x 2 = ‖x‖*cs x := by
  by_cases h : x = 0
  --> h : x = 0
  · simp [h]
  --> h : ¬x = 0
  have := norm_pos_iff.2 h
  --> this : 0 < ‖x‖
  unfold cs; field_simp
lemma dax (x z) : ‖x-ax z‖^2 = Dm ‖x‖ (cs x) z := by
  rw [n2]; simp [ax,Dm]; /-> ⊢ x.ofLp 0 ^ 2 + x.ofLp 1 ^ 2 + (x.ofLp 2 - z) ^ 2 = ‖x‖ * ‖x‖ - 2 * ‖x‖ * cs x * z + z * z -/ linear_combination -n2 x-2*z*xz x
lemma dnr {x r hr c hc} (a : Nr ‖x‖ r hr) (b : Nr (cs x) c hc) (z) : Nr (‖x-ax z‖^2) (Dm r c z) (Dr r hr c hc z) := by
  have a0 : Nr (‖x‖-r) 0 hr := by simpa [Nr] using a
  have b0 : Nr (cs x-c) 0 hc := by simpa [Nr] using b
  have p := ((a0.mul b0).cm (2*z)).b
  --> p : 2 * z * (0 * 0) - |2 * z| * ((|0| + hr) * hc + hr * |0|) ≤ 2 * z * ((‖x‖ - r) * (cs x - c)) ∧ 2 * z * ((‖x‖ - r) * (cs x - c)) ≤ 2 * z * (0 * 0) + |2 * z| * ((|0| + hr) * hc + hr * |0|)
  have q := (a0.mul a0).b
  --> q : 0 * 0 - ((|0| + hr) * hr + hr * |0|) ≤ (‖x‖ - r) * (‖x‖ - r) ∧ (‖x‖ - r) * (‖x‖ - r) ≤ 0 * 0 + ((|0| + hr) * hr + hr * |0|)
  rw [abs_zero] at p q
  --> p : 2 * z * (0 * 0) - |2 * z| * ((0 + hr) * hc + hr * 0) ≤ 2 * z * ((‖x‖ - r) * (cs x - c)) ∧ 2 * z * ((‖x‖ - r) * (cs x - c)) ≤ 2 * z * (0 * 0) + |2 * z| * ((0 + hr) * hc + hr * 0)
  --> q : 0 * 0 - ((0 + hr) * hr + hr * 0) ≤ (‖x‖ - r) * (‖x‖ - r) ∧ (‖x‖ - r) * (‖x‖ - r) ≤ 0 * 0 + ((0 + hr) * hr + hr * 0)
  rw [dax]; unfold Dm Dr
  --> ⊢ Nr (‖x‖ * ‖x‖ - 2 * ‖x‖ * cs x * z + z * z) (r * r - 2 * r * c * z + z * z) (|2 * (r - z * c)| * hr + |2 * r * z| * hc + hr * hr + |2 * z| * hr * hc)
  exact abs_le.2 (by constructor <;> linarith [(a.cm (2*(r-z*c))).b,(b.cm (2*r*z)).b])
lemma kf (w D) : Kf w D = KK w √D := by
  unfold Kf KK; split_ifs with h
  --> h : D ≤ 0  ⊢ 2 * (1 / √w) / √Real.pi = softCoulomb (1 / √w) √D
  · rw [Real.sqrt_eq_zero_of_nonpos h,softCoulomb_zero]
  --> h : ¬D ≤ 0  ⊢ erf (1 / √w * √D) / √D = softCoulomb (1 / √w) √D
  · rw [softCoulomb_eq_erf _ (Real.sqrt_pos.2 (not_le.1 h)).ne']
lemma kanti (w) {a b : ℝ} (h : 0 ≤ a) (l : a ≤ b) : KK w b ≤ KK w a := by
  refine mul_le_mul_of_nonneg_left (intervalIntegral.integral_mono (by positivity) (Continuous.intervalIntegrable (by fun_prop) _ _) (Continuous.intervalIntegrable (by fun_prop) _ _) fun t => ?_) (by positivity)
  --> t : ℝ  ⊢ Real.exp (-t ^ 2 * b ^ 2) ≤ Real.exp (-t ^ 2 * a ^ 2)
  simp only [neg_mul]; /-> ⊢ Real.exp (-(t ^ 2 * b ^ 2)) ≤ Real.exp (-(t ^ 2 * a ^ 2)) -/ gcongr
def EE (s a : ℕ) (x : Space) := Real.exp (-gb s a*‖x-ax (gz s a)‖^2)
def gg (s : ℕ) (x : Space) := ∑ a ∈ range 28, ga s a*EE s a x
def UU (s w x) := ∑ a ∈ range 20, uq s a*KK (w+uv s a) ‖x-ax (uz s a)‖
lemma grad (s x) : gradSq (gg s) x = 4*((∑ a ∈ range 28, ga s a*gb s a*(EE s a x*(‖x‖-gz s a*cs x)))^2+(1-cs x^2)*(∑ a ∈ range 28, ga s a*gb s a*gz s a*EE s a x)^2) := by
  have d z : DifferentiableAt ℝ (fun x => ‖x-ax z‖^2) x := DifferentiableAt.norm_sq ℝ (by fun_prop)
  have p k : pd (unit k) (gg s) x = -2*x k*(∑ a ∈ range 28, ga s a*gb s a*EE s a x)+2*ax 1 k*∑ a ∈ range 28, ga s a*gb s a*gz s a*EE s a x := by
    unfold gg EE
    --> ⊢ pd (unit k) (fun x => ∑ a ∈ range 28, ga s a * Real.exp (-gb s a * ‖x - ax (gz s a)‖ ^ 2)) x = -2 * x.ofLp k * ∑ a ∈ range 28, ga s a * gb s a * Real.exp (-gb s a * ‖x - ax (gz s a)‖ ^ 2) + 2 * (ax 1).ofLp k * ∑ a ∈ range 28, ga s a * gb s a * gz s a * Real.exp (-gb s a * ‖x - ax (gz s a)‖ ^ 2)
    rw [pd_sum _ fun a _ => ((d _).const_mul _).exp.const_mul _]
    --> ⊢ ∑ i ∈ range 28, pd (unit k) (fun y => ga s i * Real.exp (-gb s i * ‖y - ax (gz s i)‖ ^ 2)) x = …
    simp only [mul_sum,← sum_add_distrib]; refine sum_congr rfl fun a _ => ?_
    --> a : ℕ;  x✝ : a ∈ range 28
    --> ⊢ pd (unit k) (fun y => ga s a * Real.exp (-gb s a * ‖y - ax (gz s a)‖ ^ 2)) x = -2 * x.ofLp k * (ga s a * gb s a * …) + 2 * (ax 1).ofLp k * (ga s a * gb s a * gz s a * …)
    rw [pd_const_mul,pd_exp ((d _).const_mul _),pd_const_mul,pd_norm_sq,show ax (gz s a) k = gz s a*ax 1 k by fin_cases k <;> simp [ax]]; /-> ⊢ ga s a * (… * (-gb s a * (2 * (x.ofLp k - gz s a * (ax 1).ofLp k)))) = -2 * x.ofLp k * (ga s a * gb s a * …) + 2 * (ax 1).ofLp k * (ga s a * gb s a * gz s a * Real.exp (-gb s a * ‖x - ax (gz s a)‖ ^ 2)) -/ ring
  have e : ∑ a ∈ range 28, ga s a*gb s a*(EE s a x*(‖x‖-gz s a*cs x)) = ‖x‖*(∑ a ∈ range 28, ga s a*gb s a*EE s a x)-cs x*∑ a ∈ range 28, ga s a*gb s a*gz s a*EE s a x := by
    simp only [mul_sum,← sum_sub_distrib]; /-> ⊢ ∑ x_1 ∈ range 28, ga s x_1 * gb s x_1 * (EE s x_1 x * (‖x‖ - gz s x_1 * cs x)) = ∑ x_1 ∈ range 28, (‖x‖ * (ga s x_1 * gb s x_1 * EE s x_1 x) - cs x * (ga s x_1 * gb s x_1 * gz s x_1 * EE s x_1 x)) -/ exact sum_congr rfl fun a _ => by ring
  simp only [gradSq,Fin.sum_univ_three,p,e]
  generalize ∑ a ∈ range 28, ga s a*gb s a*EE s a x = A
  --> A : ℝ
  --> ⊢ (-2 * x.ofLp 0 * A + 2 * (ax 1).ofLp 0 * ∑ a ∈ range 28, ga s a * gb s a * gz s a * EE s a x) ^ 2 + (-2 * x.ofLp 1 * A + 2 * (ax 1).ofLp 1 * ∑ a ∈ range 28, ga s a * gb s a * gz s a * EE s a x) ^ 2 + (-2 * x.ofLp 2 * A + 2 * (ax 1).ofLp 2 * ∑ a ∈ range 28, ga s a * gb s a * gz s a * EE s a x) ^ 2 = 4 * ((‖x‖ * A - cs x * ∑ a ∈ range 28, ga s a * gb s a * gz s a * EE s a x) ^ 2 + …)
  have n := n2 x
  --> n : ‖x‖ ^ 2 = x.ofLp 0 ^ 2 + x.ofLp 1 ^ 2 + x.ofLp 2 ^ 2
  rw [show ax 1 0 = 0 from rfl,show ax 1 1 = 0 from rfl,show ax 1 2 = 1 from rfl]
  --> ⊢ (-2 * x.ofLp 0 * A + 2 * 0 * …) ^ 2 + (-2 * x.ofLp 1 * A + 2 * 0 * …) ^ 2 + (-2 * x.ofLp 2 * A + 2 * 1 * …) ^ 2 = …
  rw [xz] at n ⊢; /-> n : ‖x‖ ^ 2 = x.ofLp 0 ^ 2 + x.ofLp 1 ^ 2 + (‖x‖ * cs x) ^ 2  ⊢ … + (-2 * (‖x‖ * cs x) * A + …) ^ 2 = … -/ linear_combination -4*A^2*n
lemma finok {r hr g hg G U b e V M xi ga2 R g' G' U' b' V' xi' : ℝ} (H : 0 ≤ fin r hr g hg G U b e V M xi ga2) (R0 : 0 < R) (a : Nr R r hr) (c : Nr g' g hg) (h1 : G' ≤ G) (h2 : U ≤ U') (h3 : 1/b ≤ b') (h4 : V' ≤ V) (h5 : xi ≤ xi') :
    0.00001 ≤ xi' ∧ g'^2 ≤ ga2 ∧ ∀ y, Real.exp (-0.96*M) ≤ y → y ≤ 1 → g'^2*(V'+1/R+y*(3.125+(1/xi'-37.5)/R))+1e-8+0.5001*G'+1/R-b'-e ≤ 2*|g'| * U' := by
  unfold fin at H
  --> H : 0 ≤ have y := (r + hr) * 3.125 + 1 / xi - 37.5; have T := r * V + hr * |V| + 1 + max y (Real.exp (-0.96 * M) * y); have S := e - 1e-8 - 0.5001 * G + 2 * (|g| * U - hg * |U|) + 1 / b; have h2 := 2 * |g| * hg + hg * hg; min (min (xi - 1e-5) (ga2 - (g * g + h2))) (r * S - hr * |S| - 1 - (g * g * T + h2 * |T|))
  extract_lets Y T S k at H
  --> Y T S k : ℝ
  --> H : 0 ≤ min (min (xi - 1e-5) (ga2 - (g * g + k))) (r * S - hr * |S| - 1 - (g * g * T + k * |T|))
  simp only [le_min_iff] at H
  --> H : (0 ≤ xi - 1e-5 ∧ 0 ≤ ga2 - (g * g + k)) ∧ 0 ≤ r * S - hr * |S| - 1 - (g * g * T + k * |T|)
  obtain ⟨⟨p,q⟩,H⟩ := H
  --> H : 0 ≤ r * S - hr * |S| - 1 - (g * g * T + k * |T|);  p : 0 ≤ xi - 1e-5;  q : 0 ≤ ga2 - (g * g + k)
  have g2 : Nr (g'^2) (g*g) k := by convert c.mul c using 1; ring; simp only [k]; /-> ⊢ 2 * |g| * hg + hg * hg = (|g| + hg) * hg + hg * |g| -/ ring
  refine ⟨by linarith,by linarith [g2.b],fun y l u => ?_⟩
  --> y : ℝ;  l : Real.exp (-0.96 * M) ≤ y;  u : y ≤ 1
  have y0 := (Real.exp_pos _).le.trans l
  --> y0 : 0 ≤ y
  have y1 : R*3.125+1/xi'-37.5 ≤ Y := by simp only [Y]; /-> ⊢ R * 3.125 + 1 / xi' - 37.5 ≤ (r + hr) * 3.125 + 1 / xi - 37.5 -/ linarith [a.b,one_div_le_one_div_of_le (by linarith) h5]
  have y2 : y*Y ≤ max Y (Real.exp (-0.96*M)*Y) := by
    rcases le_total 0 Y with h|h
    --> h : 0 ≤ Y
    · exact le_max_of_le_left (mul_le_of_le_one_left h u)
    --> h : Y ≤ 0
    · exact le_max_of_le_right (mul_le_mul_of_nonpos_right l h)
  have t : R*V'+1+y*(R*3.125+1/xi'-37.5) ≤ T := by simp only [T]; /-> ⊢ R * V' + 1 + y * (R * 3.125 + 1 / xi' - 37.5) ≤ r * V + hr * |V| + 1 + max Y (Real.exp (-0.96 * M) * Y) -/ linear_combination y*y1+y2+R*h4+(a.cm V).b.2
  have ab : Nr |g'| |g| hg := (abs_abs_sub_abs_le_abs_sub _ _).trans c
  have s : S ≤ e-1e-8-0.5001*G'+2*|g'| * U'+b' := by simp only [S]; /-> ⊢ e - 1e-8 - 0.5001 * G + 2 * (|g| * U - hg * |U|) + 1 / b ≤ e - 1e-8 - 0.5001 * G' + 2 * |g'| * U' + b' -/ linarith [(ab.cm U).b,mul_le_mul_of_nonneg_left h2 (abs_nonneg g')]
  apply le_of_mul_le_mul_left _ R0
  --> ⊢ R * (… - e) ≤ R * (2 * |g'| * U')
  linear_combination H+g'^2*t+R*s+(a.cm S).b.1+(g2.cm T).b.2+(1+g'^2*(1+y*(1/xi'-37.5)))*mul_inv_cancel₀ R0.ne'
def Good (s x) := ∃ w > 0, 0.00001 ≤ PF (2*s+1) x ∧ gg s x^2 ≤ PF (2*s) x ∧ ∀ y, Real.exp (-0.96*MM s x) ≤ y → y ≤ 1 →
  gg s x^2*(VV s x+KK (w+w) 0+1/‖x‖+y*(3.125+(1/PF (2*s+1) x-37.5)/‖x‖))+1e-8+0.5001*gradSq (gg s) x+1/‖x‖-1/‖x-BB s‖-eps s ≤ 2*|gg s x| * UU s w x
lemma pcell (s) {x r hr c hc} (a : Nr ‖x‖ r hr) (b : Nr (cs x) c hc) : pCell s r hr c hc ≤ PF s x :=
  plow s (Nr.exp (abs_le.2 (by constructor <;> linarith [a.b]))) b
lemma cellok {s x r hr c hc V M w G} (H : 0 ≤ cell s r hr c hc V M w G) (w0 : 0 < w) (x0 : x ≠ 0) (xB : x ≠ BB s) (a : Nr ‖x‖ r hr) (b : Nr (cs x) c hc) (v : MM s x ≤ M ∧ VV s x ≤ V) (hG : G ≤ PF (2*s) x) : Good s x := by
  have d := dnr a b
  --> d : ∀ (z : ℝ), Nr (‖x - ax z‖ ^ 2) (Dm r c z) (Dr r hr c hc z)
  have e i := ((d (gz s i)).cm (-gb s i)).exp
  --> e : ∀ (i : ℕ), Nr (Real.exp (-gb s i * ‖x - ax (gz s i)‖ ^ 2)) (Real.exp (-gb s i * Dm r c (gz s i))) (Real.exp (-gb s i * Dm r c (gz s i)) * (Real.exp (|(-gb s i)| * Dr r hr c hc (gz s i)) - 1))
  simp only [abs_neg,← EE.eq_1] at e
  --> e : ∀ (i : ℕ), Nr (EE s i x) … (… * (Real.exp (|gb s i| * Dr r hr c hc (gz s i)) - 1))
  have du z := Real.le_sqrt_of_sq_le (d z).b.2
  --> du : ∀ (z : ℝ), ‖x - ax z‖ ≤ √(Dm r c z + Dr r hr c hc z)
  have g1 := pow_le_pow_left₀ (abs_nonneg _) (Nr.sum 28 (fun i => ga s i*gb s i) fun i => (e i).mul (a.sub (b.cm (gz s i)))).up 2
  have g2 := pow_le_pow_left₀ (abs_nonneg _) (Nr.sum 28 (fun i => ga s i*gb s i*gz s i) e).up 2
  --> g2 : |∑ i ∈ range 28, ga s i * gb s i * gz s i * EE s i x| ^ 2 ≤ (|∑ i ∈ range 28, ga s i * gb s i * gz s i * Real.exp (-gb s i * Dm r c (gz s i))| + ∑ i ∈ range 28, |ga s i * gb s i * gz s i| * (Real.exp (-gb s i * Dm r c (gz s i)) * (Real.exp (|gb s i| * Dr r hr c hc (gz s i)) - 1))) ^ 2
  rw [sq_abs] at g1 g2
  --> g2 : (∑ i ∈ range 28, ga s i * gb s i * gz s i * EE s i x) ^ 2 ≤ …
  have s0 : 0 ≤ 1-cs x^2 := sub_nonneg.2 ((sq_le_one_iff_abs_le_one _).2 (csb x))
  have s1 : 1-cs x^2 ≤ 1-c*c+2*|c| * hc := by linarith only [(b.cm c).b.1,sq_nonneg (cs x-c)]
  have g := (grad s x).trans_le (mul_le_mul_of_nonneg_left (add_le_add g1 (mul_le_mul s1 g2 (sq_nonneg _) (s0.trans s1))) (by norm_num))
  have u : Ulo s r hr c hc w ≤ UU s w x := sum_le_sum fun i _ => by
    --> i : ℕ;  x✝ : i ∈ range 20
    --> ⊢ uq s i * Kf (w + uv s i) (if 0 ≤ uq s i then Dm r c (uz s i) + Dr r hr c hc (uz s i) else Dm r c (uz s i) - Dr r hr c hc (uz s i)) ≤ uq s i * KK (w + uv s i) ‖x - ax (uz s i)‖
    rw [kf]; split_ifs with h
    --> h : 0 ≤ uq s i  ⊢ uq s i * KK (w + uv s i) √(Dm r c (uz s i) + Dr r hr c hc (uz s i)) ≤ …
    · exact mul_le_mul_of_nonneg_left (kanti _ (norm_nonneg _) (du _)) h
    --> h : ¬0 ≤ uq s i  ⊢ uq s i * KK (w + uv s i) √(Dm r c (uz s i) - Dr r hr c hc (uz s i)) ≤ …
    · exact mul_le_mul_of_nonpos_left (kanti _ (Real.sqrt_nonneg _) (Real.sqrt_le_iff.2 ⟨norm_nonneg _,(d _).b.1⟩)) (not_le.1 h).le
  have rb : 1/RB s r hr c hc ≤ 1/‖x-BB s‖ := one_div_le_one_div_of_le (norm_sub_pos_iff.2 xB) ((norm_sub_le_norm_sub_add_norm_sub _ (ax (Bc s)) _).trans (add_le_add (du _) (by rw [n3]; /-> ⊢ √((ax (Bc s) - BB s).ofLp 0 ^ 2 + (ax (Bc s) - BB s).ofLp 1 ^ 2 + (ax (Bc s) - BB s).ofLp 2 ^ 2) ≤ √(Ba s ^ 2 + Bb s ^ 2) -/ simp [ax,BB])))
  obtain ⟨p,q,t⟩ := finok H (norm_pos_iff.2 x0) a (Nr.sum 28 (ga s) e) g u rb (V':=VV s x+KK (w+w) 0) (by simpa [kf] using v.2) (pcell _ a b)
  --> p : 1e-5 ≤ PF (2 * s + 1) x;  q : (∑ i ∈ range 28, ga s i * EE s i x) ^ 2 ≤ G
  --> t : ∀ (y : ℝ), Real.exp (-0.96 * M) ≤ y → y ≤ 1 → (∑ i ∈ range 28, ga s i * EE s i x) ^ 2 * (VV s x + KK (w + w) 0 + 1 / ‖x‖ + y * (3.125 + (1 / PF (2 * s + 1) x - 37.5) / ‖x‖)) + 1e-8 + 0.5001 * gradSq (gg s) x + 1 / ‖x‖ - 1 / ‖x - BB s‖ - eps s ≤ 2 * |∑ i ∈ range 28, ga s i * EE s i x| * UU s w x
  exact ⟨w,w0,p,q.trans hG,fun y l => t y (le_trans (Real.exp_le_exp.2 (by linarith only [v.1])) l)⟩
end W
end
end

-- Module Spec
def Spec.Facts : Prop :=
  (∀ «s» : ℕ, «s» < (2 : ℕ) → (∀ «m» : ℕ, «m» < (14 : ℕ) → (Numerics.psd (196 : ℕ) fun «i» «j» : ℕ => (Numerics.«Big» «s» «m» «i» «j»)))) ∧
  True
section
noncomputable section
namespace W
open QM Finset Numerics
lemma alg (s m) (h : psd 196 fun i j => Big s m i j) (c : ℕ → ℝ) :
    ∑ a ∈ range 196, 2.5*((14-(m+a/14+a%14):ℕ):ℝ)*c a^2 + ∑ a ∈ range 196, ∑ b ∈ range 196, (∑ j ∈ range 196, dD s m a j*c j)*Mt (2*s+1) m a b*(∑ j ∈ range 196, dD s m b j*c j) ≤
    2*∑ a ∈ range 196, (∑ j ∈ range 196, dD s m a j*c j)*c a + ∑ k ∈ range 12, (∑ a ∈ range 196, dL s m k a*c a)^2 := by
  have h := h c
  simp only [Big,XD] at h
  generalize range 196 = I at *
  --> I : Finset ℕ
  --> h : 0 ≤ ∑ i ∈ I, ∑ j ∈ I, c i * (2 * dD s m i j - ∑ a ∈ I, dD s m a i * ∑ b ∈ I, Mt (2 * s + 1) m a b * dD s m b j + … - …) * c j
  --> ⊢ ∑ a ∈ I, … + ∑ a ∈ I, ∑ b ∈ I, (∑ j ∈ I, dD s m a j * c j) * Mt (2 * s + 1) m a b * ∑ j ∈ I, dD s m b j * c j ≤ 2 * ∑ a ∈ I, (∑ j ∈ I, dD s m a j * c j) * c a + ∑ k ∈ range 12, (∑ a ∈ I, dL s m k a * c a) ^ 2
  generalize range 12 = J at *
  --> J : Finset ℕ;  h : 0 ≤ ∑ i ∈ I, ∑ j ∈ I, c i * (… + ∑ k ∈ J, dL s m k i * dL s m k j - …) * c j
  --> ⊢ … ≤ … + ∑ k ∈ J, (∑ a ∈ I, dL s m k a * c a) ^ 2
  have k (J : Finset ℕ) (A B : ℕ → ℕ → ℝ) : ∑ i ∈ I, ∑ j ∈ I, c i*(∑ a ∈ J, A a i*B a j)*c j = ∑ a ∈ J, (∑ i ∈ I, A a i*c i)*∑ j ∈ I, B a j*c j := by
    simp only [sum_mul_sum]; rw [sum_comm (s:=J)]; refine sum_congr rfl fun _ _ => ?_
    --> x✝ : x✝¹ ∈ I
    --> ⊢ ∑ j ∈ I, (c x✝¹ * ∑ a ∈ J, A a x✝¹ * B a j) * c j = ∑ x ∈ J, ∑ j ∈ I, A x x✝¹ * c x✝¹ * (B x j * c j)
    rw [sum_comm]; simp only [mul_sum,sum_mul]; /-> ⊢ ∑ x ∈ I, ∑ i ∈ J, c x✝¹ * (A i x✝¹ * B i x) * c x = ∑ y ∈ I, ∑ x ∈ J, A x x✝¹ * c x✝¹ * (B x y * c y) -/ exact sum_congr rfl fun _ _ => sum_congr rfl fun _ _ => by ring
  simp only [mul_sub,sub_mul,mul_add,add_mul,sum_add_distrib,sum_sub_distrib,k] at h
  --> h : 0 ≤ ∑ x ∈ I, ∑ x_1 ∈ I, c x * (2 * dD s m x x_1) * c x_1 - ∑ a ∈ I, (∑ i ∈ I, dD s m a i * c i) * ∑ j ∈ I, (∑ b ∈ I, Mt (2 * s + 1) m a b * dD s m b j) * c j + ∑ a ∈ J, (∑ i ∈ I, dL s m a i * c i) * ∑ i ∈ I, dL s m a i * c i - ∑ x ∈ I, ∑ x_1 ∈ I, (c x * if x = x_1 then 2.5 * ↑(14 - (m + x / 14 + x % 14)) else 0) * c x_1
  have e1 a : ∑ j ∈ I, (∑ b ∈ I, Mt (2*s+1) m a b*dD s m b j)*c j = ∑ b ∈ I, Mt (2*s+1) m a b*∑ j ∈ I, dD s m b j*c j := by
    simp only [mul_sum,sum_mul,mul_assoc]; /-> ⊢ ∑ x ∈ I, ∑ x_1 ∈ I, Mt (2 * s + 1) m a x_1 * (dD s m x_1 x * c x) = ∑ x ∈ I, ∑ i ∈ I, Mt (2 * s + 1) m a x * (dD s m x i * c i) -/ exact sum_comm
  have e2 : ∑ i ∈ I, ∑ j ∈ I, c i*(2*dD s m i j)*c j = 2*∑ a ∈ I, (∑ j ∈ I, dD s m a j*c j)*c a := by
    simp only [mul_sum,sum_mul]; /-> ⊢ ∑ i ∈ I, ∑ j ∈ I, c i * (2 * dD s m i j) * c j = ∑ x ∈ I, ∑ i ∈ I, 2 * (dD s m x i * c i * c x) -/ exact sum_congr rfl fun _ _ => sum_congr rfl fun _ _ => by ring
  have e3 (w : ℕ → ℝ) : ∑ i ∈ I, ∑ j ∈ I, c i*(if i = j then w i else 0)*c j = ∑ a ∈ I, w a*c a^2 := sum_congr rfl fun i hi => by simp [hi]; /-> w : ℕ → ℝ;  i : ℕ;  hi : i ∈ I  ⊢ c i * w i * c i = w i * c i ^ 2 -/ ring
  simp only [Nat.cast_ofNat,Nat.cast_zero,e1,e2,e3] at h
  --> h : 0 ≤ 2 * ∑ a ∈ I, (∑ j ∈ I, dD s m a j * c j) * c a - ∑ x ∈ I, (∑ i ∈ I, dD s m x i * c i) * ∑ b ∈ I, Mt (2 * s + 1) m x b * ∑ j ∈ I, dD s m b j * c j + … - ∑ a ∈ I, 2.5 * ↑(14 - (m + a / 14 + a % 14)) * c a ^ 2
  simp only [mul_assoc,← mul_sum,sq] at h ⊢
  --> h : 0 ≤ … - 2.5 * ∑ i ∈ I, ↑(14 - (m + i / 14 + i % 14)) * (c i * c i)
  --> ⊢ 2.5 * ∑ i ∈ I, ↑(14 - (m + i / 14 + i % 14)) * (c i * c i) + ∑ x ∈ I, (∑ j ∈ I, dD s m x j * c j) * ∑ i ∈ I, Mt (2 * s + 1) m x i * ∑ j ∈ I, dD s m i j * c j ≤ … + ∑ x ∈ J, (∑ a ∈ I, dL s m x a * c a) * ∑ a ∈ I, dL s m x a * c a
  linarith
def ff (s : ℕ) (p : ℤ × ℕ) (x : Space) := ∑ a ∈ range 196, dL s p.1.natAbs p.2 a*SS p.1 a x
@[fun_prop] lemma tff (s p) : Trial (ff s p) := by unfold ff; /-> ⊢ Trial fun x => ∑ a ∈ range 196, dL s p.1.natAbs p.2 a * SS p.1 a x -/ fun_prop
def MS : Finset ℤ := Icc (-13) 13
lemma spec (s) (H : ∀ m < 14, psd 196 fun i j => Big s m i j) {X v : Space → ℝ} (sX : Slow X) (hX : ∀ᵐ x, 0 < X x ∧ PF (2*s+1) x = 1/X x) (hv : Trial v) :
    0 ≤ (∫ x, gradSq v x)/2 + (∫ x, (3.125+(X x-37.5)/‖x‖)*v x^2) + ∑ p ∈ MS ×ˢ range 12, (∫ x, ff s p x/‖x‖*v x)^2 := by
  have sh : -(2.5^2/2)*(∫ x, v x^2) - ∑ q ∈ hydrogenShells 14, 2.5*((14:ℕ)-(q.1:ℝ)-q.2.2)*(∫ x, sturmian 2.5 q x/‖x‖*v x)^2 ≤ form₁ (fun x => -37.5/‖x‖) v v := by
    obtain ⟨F,hF⟩ := hv.exists_approximates
    --> F : ℕ → Space → ℝ;  hF : Approximates F v
    refine le_of_tendsto_of_tendsto' ((hF.value.sq.integral.const_mul _).sub (tendsto_finsetSum _ fun q hq => ((hF.value.integral_mul (by have := trial_sturmian (κ:=2.5) (by norm_num) hq; fun_prop)).pow 2).const_mul _)) (hF.tendsto_form₁ hF (by fun_prop)) fun i => ?_
    --> i : ℕ
    --> ⊢ (-(2.5 ^ 2 / 2) * ∫ (x : Space), F i x ^ 2) - ∑ c ∈ hydrogenShells 14, 2.5 * (↑14 - ↑c.1 - ↑c.2.2) * (∫ (x : Space), sturmian 2.5 c x / ‖x‖ * F i x) ^ 2 ≤ form₁ (fun x => -37.5 / ‖x‖) (F i) (F i)
    simpa only [sub_zero,show (2.5:ℝ)*((14:ℕ)+1)=37.5 by norm_num] using sturmian_shells (κ:=2.5) (by norm_num) 0 14 (hF.test i)
  let c := fun m a => ∫ x, SS m a x/‖x‖*v x
  have re : ∑ q ∈ hydrogenShells 14, 2.5*((14:ℕ)-(q.1:ℝ)-q.2.2)*(∫ x, sturmian 2.5 q x/‖x‖*v x)^2 = ∑ m ∈ MS, ∑ a ∈ range 196, 2.5*((14-(m.natAbs+a/14+a%14):ℕ):ℝ)*c m a^2 := by
    have me l m j : (l,m,j) ∈ hydrogenShells 14 ↔ m.natAbs ≤ l ∧ j+l<14 := by
      simp only [hydrogenShells,mem_filter,mem_product,mem_range,mem_Icc]; /-> ⊢ (l < 14 ∧ (-↑14 ≤ m ∧ m ≤ ↑14) ∧ j < 14) ∧ m.natAbs ≤ l ∧ j + l < 14 ↔ m.natAbs ≤ l ∧ j + l < 14 -/ omega
    rw [← sum_product']
    --> ⊢ … = ∑ x ∈ MS ×ˢ range 196, 2.5 * ↑(14 - (x.1.natAbs + x.2 / 14 + x.2 % 14)) * c x.1 x.2 ^ 2
    refine sum_of_injOn (fun q => (q.2.1,(q.1-q.2.1.natAbs)*14+q.2.2)) ?_ ?_ ?_ ?_
    --> ⊢ Set.InjOn (fun q => (q.2.1, (q.1 - q.2.1.natAbs) * 14 + q.2.2)) ↑(hydrogenShells 14)
    · rintro ⟨l,m,j⟩ h ⟨l',m',j'⟩ h' e
      --> l : ℕ;  m : ℤ;  j : ℕ;  h : (l, m, j) ∈ ↑(hydrogenShells 14);  l' : ℕ;  m' : ℤ;  j' : ℕ
      --> h' : (l', m', j') ∈ ↑(hydrogenShells 14)
      --> e : (fun q => (q.2.1, (q.1 - q.2.1.natAbs) * 14 + q.2.2)) (l, m, j) = (fun q => (q.2.1, (q.1 - q.2.1.natAbs) * 14 + q.2.2)) (l', m', j')
      --> ⊢ (l, m, j) = (l', m', j')
      simp only [mem_coe,me,Prod.mk.injEq] at h h' e ⊢; /-> h : m.natAbs ≤ l ∧ j + l < 14;  h' : m'.natAbs ≤ l' ∧ j' + l' < 14;  e : m = m' ∧ (l - m.natAbs) * 14 + j = (l' - m'.natAbs) * 14 + j'  ⊢ l = l' ∧ m = m' ∧ j = j' -/ omega
    --> ⊢ Set.MapsTo (fun q => (q.2.1, (q.1 - q.2.1.natAbs) * 14 + q.2.2)) ↑(hydrogenShells 14) ↑(MS ×ˢ range 196)
    · rintro ⟨l,m,j⟩ h
      --> l : ℕ;  m : ℤ;  j : ℕ;  h : (l, m, j) ∈ ↑(hydrogenShells 14)
      --> ⊢ (fun q => (q.2.1, (q.1 - q.2.1.natAbs) * 14 + q.2.2)) (l, m, j) ∈ ↑(MS ×ˢ range 196)
      simp only [mem_coe,me,MS,mem_product,mem_range,mem_Icc] at h ⊢; /-> h : m.natAbs ≤ l ∧ j + l < 14  ⊢ (-13 ≤ m ∧ m ≤ 13) ∧ (l - m.natAbs) * 14 + j < 196 -/ omega
    --> ⊢ ∀ i ∈ MS ×ˢ range 196, i ∉ (fun q => (q.2.1, (q.1 - q.2.1.natAbs) * 14 + q.2.2)) '' ↑(hydrogenShells 14) → 2.5 * ↑(14 - (i.1.natAbs + i.2 / 14 + i.2 % 14)) * c i.1 i.2 ^ 2 = 0
    · rintro ⟨m,a⟩ _ h
      --> m : ℤ;  a : ℕ;  a✝ : (m, a) ∈ MS ×ˢ range 196
      --> h : (m, a) ∉ (fun q => (q.2.1, (q.1 - q.2.1.natAbs) * 14 + q.2.2)) '' ↑(hydrogenShells 14)
      --> ⊢ 2.5 * ↑(14 - ((m, a).1.natAbs + (m, a).2 / 14 + (m, a).2 % 14)) * c (m, a).1 (m, a).2 ^ 2 = 0
      have : 14-(m.natAbs+a/14+a%14) = 0 := by
        contrapose! h; /-> h : 14 - (m.natAbs + a / 14 + a % 14) ≠ 0  ⊢ (m, a) ∈ (fun q => (q.2.1, (q.1 - q.2.1.natAbs) * 14 + q.2.2)) '' ↑(hydrogenShells 14) -/ exact ⟨(m.natAbs+a/14,m,a%14),(me _ _ _).2 (by omega),Prod.ext rfl (by dsimp only; /-> ⊢ (m.natAbs + a / 14 - m.natAbs) * 14 + a % 14 = a -/ omega)⟩
      simp [this]
    --> ⊢ ∀ i ∈ hydrogenShells 14, 2.5 * (↑14 - ↑i.1 - ↑i.2.2) * (∫ (x : Space), sturmian 2.5 i x / ‖x‖ * v x) ^ 2 = 2.5 * ↑(14 - ((i.2.1, (i.1 - i.2.1.natAbs) * 14 + i.2.2).1.natAbs + (i.2.1, (i.1 - i.2.1.natAbs) * 14 + i.2.2).2 / 14 + (i.2.1, (i.1 - i.2.1.natAbs) * 14 + i.2.2).2 % 14)) * c (i.2.1, (i.1 - i.2.1.natAbs) * 14 + i.2.2).1 (i.2.1, (i.1 - i.2.1.natAbs) * 14 + i.2.2).2 ^ 2
    · rintro ⟨l,m,j⟩ h
      --> l : ℕ;  m : ℤ;  j : ℕ;  h : (l, m, j) ∈ hydrogenShells 14  ⊢ (long)
      rw [me] at h
      --> h : m.natAbs ≤ l ∧ j + l < 14  ⊢ (long)
      simp only [c,SS,show m.natAbs+((l-m.natAbs)*14+j)/14=l by omega,show ((l-m.natAbs)*14+j)%14=j by omega]
      --> ⊢ 2.5 * (↑14 - ↑l - ↑j) * (∫ (x : Space), sturmian 2.5 (l, m, j) x / ‖x‖ * v x) ^ 2 = 2.5 * ↑(14 - (l + j)) * (∫ (x : Space), sturmian 2.5 (l, m, j) x / ‖x‖ * v x) ^ 2
      rw [Nat.cast_sub (by omega)]; push_cast; /-> ⊢ 2.5 * (14 - ↑l - ↑j) * … = 2.5 * (14 - (↑l + ↑j)) * … -/ ring
  have lin {ι : Type} (t : Finset ι) (f : ι → Space → ℝ) (hf : ∀ i, Trial (f i)) : ∫ x, (∑ i ∈ t, f i x)/‖x‖*v x = ∑ i ∈ t, ∫ x, f i x/‖x‖*v x := by
    simp only [sum_div,sum_mul]; /-> ⊢ ∫ (x : Space), ∑ i ∈ t, f i x / ‖x‖ * v x = ∑ i ∈ t, ∫ (x : Space), f i x / ‖x‖ * v x -/ exact integral_finsetSum _ (by intros; /-> i✝ : ι;  a✝ : i✝ ∈ t  ⊢ Integrable (fun x => f i✝ x / ‖x‖ * v x) volume -/ fun_prop)
  have l2 m (d : ℕ → ℝ) : ∫ x, (∑ a ∈ range 196, d a*SS m a x)/‖x‖*v x = ∑ a ∈ range 196, d a*c m a := by
    rw [lin _ _ (by intros; fun_prop)]; /-> ⊢ ∑ i ∈ range 196, ∫ (x : Space), d i * SS m i x / ‖x‖ * v x = ∑ a ∈ range 196, d a * c m a -/ simp only [mul_div_assoc,mul_assoc,integral_const_mul,c]
  let d := fun (m:ℤ) a => ∑ j ∈ range 196, dD s m.natAbs a j*c m j
  have A := sum_le_sum (s:=MS) fun m hm => alg s m.natAbs (H _ (by rw [MS,mem_Icc] at hm; omega)) (c m)
  --> A : ∑ i ∈ MS, (∑ a ∈ range 196, 2.5 * ↑(14 - (i.natAbs + a / 14 + a % 14)) * c i a ^ 2 + ∑ a ∈ range 196, ∑ b ∈ range 196, (∑ j ∈ range 196, dD s i.natAbs a j * c i j) * Mt (2 * s + 1) i.natAbs a b * ∑ j ∈ range 196, dD s i.natAbs b j * c i j) ≤ ∑ i ∈ MS, (2 * ∑ a ∈ range 196, (∑ j ∈ range 196, dD s i.natAbs a j * c i j) * c i a + ∑ k ∈ range 12, (∑ a ∈ range 196, dL s i.natAbs k a * c i a) ^ 2)
  have B := mat2 (2*s+1) MS d
  --> B : ∫ (x : Space), PF (2 * s + 1) x * ‖x‖ ^ ((2 * s + 1) % 2) * ((∑ m ∈ MS, ∑ a ∈ range 196, d m a * SS m a x) / ‖x‖) ^ 2 = ∑ m ∈ MS, ∑ a ∈ range 196, ∑ b ∈ range 196, d m a * Mt (2 * s + 1) m.natAbs a b * d m b
  have C := lin MS (fun m x => ∑ a ∈ range 196, d m a*SS m a x) (by intros; /-> i✝ : ℤ  ⊢ Trial fun x => ∑ a ∈ range 196, d i✝ a * SS i✝ a x -/ fun_prop)
  --> C : ∫ (x : Space), (∑ i ∈ MS, ∑ a ∈ range 196, d i a * SS i a x) / ‖x‖ * v x = ∑ i ∈ MS, ∫ (x : Space), (∑ a ∈ range 196, d i a * SS i a x) / ‖x‖ * v x
  have D (p : Space → ℝ) (tp : Trial p) : 2*(∫ x, p x/‖x‖*v x)+(∫ x, -37.5/‖x‖*v x^2)+3.125*(∫ x, v x^2) ≤ (∫ x, PF (2*s+1) x*‖x‖^((2*s+1)%2)*(p x/‖x‖)^2)+∫ x, (3.125+(X x-37.5)/‖x‖)*v x^2 := by
    rw [show (2*s+1)%2=1 by omega]; simp only [← integral_const_mul,pow_one]
    --> ⊢ ((∫ (a : Space), 2 * (p a / ‖a‖ * v a)) + …) + ∫ (a : Space), 3.125 * v a ^ 2 ≤ (∫ (x : Space), PF (2 * s + 1) x * ‖x‖ * (p x / ‖x‖) ^ 2) + …
    iterate 3 rw [← integral_add (by fun_prop) (by fun_prop)]
    --> ⊢ ∫ (a : Space), 2 * (p a / ‖a‖ * v a) + -37.5 / ‖a‖ * v a ^ 2 + 3.125 * v a ^ 2 ≤ ∫ (a : Space), PF (2 * s + 1) a * ‖a‖ * (p a / ‖a‖) ^ 2 + (3.125 + (X a - 37.5) / ‖a‖) * v a ^ 2
    refine integral_mono_ae (by fun_prop) (by fun_prop) ?_
    --> ⊢ (fun a => …) ≤ᵐ[volume] fun a => …
    filter_upwards [hX,volume.ae_ne 0] with x ⟨a,b⟩ n
    --> x : Space;  a : 0 < X x;  b : PF (2 * s + 1) x = 1 / X x;  n : x ≠ 0
    --> ⊢ 2 * (p x / ‖x‖ * v x) + -37.5 / ‖x‖ * v x ^ 2 + 3.125 * v x ^ 2 ≤ PF (2 * s + 1) x * ‖x‖ * (p x / ‖x‖) ^ 2 + (3.125 + (X x - 37.5) / ‖x‖) * v x ^ 2
    have n := norm_pos_iff.2 n
    --> n : 0 < ‖x‖
    rw [b,← sub_nonneg]
    --> ⊢ 0 ≤ 1 / X x * ‖x‖ * (p x / ‖x‖) ^ 2 + … - (2 * (p x / ‖x‖ * v x) + -37.5 / ‖x‖ * v x ^ 2 + 3.125 * v x ^ 2)
    refine le_of_le_of_eq (b:=(X x*v x-p x)^2/(X x*‖x‖)) (by positivity) ?_
    --> ⊢ (X x * v x - p x) ^ 2 / (X x * ‖x‖) = …
    field_simp; /-> ⊢ (X x * v x - p x) ^ 2 = p x ^ 2 + X x * v x ^ 2 * (‖x‖ * 3.125 + (X x - 37.5)) - X x * v x * (p x * 2 + -(v x * 37.5) + v x * ‖x‖ * 3.125) -/ ring
  have D := D (fun x => ∑ m ∈ MS, ∑ a ∈ range 196, d m a*SS m a x) (by fun_prop)
  --> D : ((2 * ∫ (x : Space), (∑ m ∈ MS, ∑ a ∈ range 196, d m a * SS m a x) / ‖x‖ * v x) + …) + 3.125 * ∫ (x : Space), v x ^ 2 ≤ (∫ (x : Space), … * ((∑ m ∈ MS, ∑ a ∈ range 196, d m a * SS m a x) / ‖x‖) ^ 2) + …
  rw [B,C] at D
  --> D : ((2 * ∑ i ∈ MS, ∫ (x : Space), (∑ a ∈ range 196, d i a * SS i a x) / ‖x‖ * v x) + …) + 3.125 * ∫ (x : Space), v x ^ 2 ≤ ∑ m ∈ MS, ∑ a ∈ range 196, ∑ b ∈ range 196, d m a * Mt (2 * s + 1) m.natAbs a b * d m b + …
  rw [re,form₁_self (by fun_prop) hv] at sh
  --> sh : … - ∑ m ∈ MS, ∑ a ∈ range 196, 2.5 * ↑(14 - (m.natAbs + a / 14 + a % 14)) * c m a ^ 2 ≤ (∫ (x : Space), gradSq v x) / 2 + ∫ (x : Space), -37.5 / ‖x‖ * v x ^ 2
  simp only [l2] at D
  --> D : (2 * ∑ x ∈ MS, ∑ a ∈ range 196, d x a * c x a + …) + 3.125 * ∫ (x : Space), v x ^ 2 ≤ …
  simp only [d] at D
  --> D : (2 * ∑ x ∈ MS, ∑ x_1 ∈ range 196, (∑ j ∈ range 196, dD s x.natAbs x_1 j * c x j) * c x x_1 + …) + 3.125 * ∫ (x : Space), v x ^ 2 ≤ ∑ x ∈ MS, ∑ x_1 ∈ range 196, ∑ x_2 ∈ range 196, (∑ j ∈ range 196, dD s x.natAbs x_1 j * c x j) * Mt (2 * s + 1) x.natAbs x_1 x_2 * ∑ j ∈ range 196, dD s x.natAbs x_2 j * c x j + …
  rw [sum_add_distrib,sum_add_distrib,← mul_sum] at A
  --> A : ∑ x ∈ MS, ∑ a ∈ range 196, 2.5 * ↑(14 - (x.natAbs + a / 14 + a % 14)) * c x a ^ 2 + ∑ x ∈ MS, ∑ a ∈ range 196, ∑ b ∈ range 196, (∑ j ∈ range 196, dD s x.natAbs a j * c x j) * Mt (2 * s + 1) x.natAbs a b * ∑ j ∈ range 196, dD s x.natAbs b j * c x j ≤ 2 * ∑ i ∈ MS, … + ∑ x ∈ MS, ∑ k ∈ range 12, (∑ a ∈ range 196, dL s x.natAbs k a * c x a) ^ 2
  simp only [sum_product,ff,l2]; /-> ⊢ 0 ≤ … + ∑ x ∈ MS, ∑ x_1 ∈ range 12, (∑ x_2 ∈ range 196, dL s x.natAbs x_1 x_2 * c x x_2) ^ 2 -/ linarith
lemma regz {f : Space → ℝ} (hf : Trial f) (δ : ℝ) (hδ : 0 < δ) : ∃ h : Space → ℝ, Rapid h ∧ (∫ x, h x^2) ≤ (∫ x, (f x/‖x‖)^2) ∧ ∀ u, Test u → (∫ x, f x/‖x‖*u x)^2 ≤ 1.0001*(∫ x, h x*u x)^2+δ*∫ x, u x^2 := by
  let k := fun (n:ℕ) (x:Space) => (max ‖x‖ (1/((n:ℝ)+1)))⁻¹
  have tk n : Tempered (k n) := Tempered.inv (by fun_prop) (a:=1/((n:ℝ)+1)) (by positivity) fun x => le_max_right _ _
  have kb n x (h : x ≠ 0) : 0 ≤ k n x ∧ k n x ≤ ‖x‖⁻¹ := ⟨by positivity,inv_anti₀ (norm_pos_iff.2 h) (le_max_left _ _)⟩
  have ke x (h : x ≠ 0) : ∀ᶠ n in Filter.atTop, k n x = ‖x‖⁻¹ := by
    filter_upwards [(tendsto_one_div_add_atTop_nhds_zero_nat (𝕜:=ℝ)).eventually (ge_mem_nhds (norm_pos_iff.2 h))] with n h
    --> n : ℕ;  h : 1 / (↑n + 1) ≤ ‖x‖
    simp only [k,max_eq_left h]
  clear_value k
  have T := tendsto_integral_of_dominated_convergence (μ:=volume) (F:=fun n x => (f x/‖x‖-k n x*f x)^2) (f:=fun _ => 0) (fun x => (f x/‖x‖)^2) (fun n => Integrable.aestronglyMeasurable (by fun_prop)) (by fun_prop) (fun n => by
    --> n : ℕ  ⊢ ∀ᵐ (a : Space), ‖(f a / ‖a‖ - k n a * f a) ^ 2‖ ≤ (f a / ‖a‖) ^ 2
    filter_upwards [volume.ae_ne 0] with x h
    --> x : Space;  h : x ≠ 0  ⊢ ‖(f x / ‖x‖ - k n x * f x) ^ 2‖ ≤ (f x / ‖x‖) ^ 2
    obtain ⟨a,b⟩ := kb n x h
    --> a : 0 ≤ k n x;  b : k n x ≤ ‖x‖⁻¹
    rw [Real.norm_of_nonneg (sq_nonneg _)]
    --> ⊢ (f x / ‖x‖ - k n x * f x) ^ 2 ≤ (f x / ‖x‖) ^ 2
    have : (‖x‖⁻¹-k n x)^2 ≤ ‖x‖⁻¹^2 := by nlinarith
    linear_combination f x^2*this) (by
    --> ⊢ ∀ᵐ (a : Space), Filter.Tendsto (fun n => (f a / ‖a‖ - k n a * f a) ^ 2) Filter.atTop (nhds 0)
    filter_upwards [volume.ae_ne 0] with x h
    --> x : Space;  h : x ≠ 0
    --> ⊢ Filter.Tendsto (fun n => (f x / ‖x‖ - k n x * f x) ^ 2) Filter.atTop (nhds 0)
    refine tendsto_const_nhds.congr' ?_
    --> ⊢ (fun x => 0) =ᶠ[Filter.atTop] fun n => (f x / ‖x‖ - k n x * f x) ^ 2
    filter_upwards [ke x h] with n h; rw [h]; /-> n : ℕ;  h : k n x = ‖x‖⁻¹  ⊢ 0 = (f x / ‖x‖ - ‖x‖⁻¹ * f x) ^ 2 -/ ring)
  --> T : Filter.Tendsto (fun n => ∫ (a : Space), (f a / ‖a‖ - k n a * f a) ^ 2) Filter.atTop (nhds (∫ (a : Space), 0))
  rw [integral_zero] at T
  --> T : Filter.Tendsto (fun n => ∫ (a : Space), (f a / ‖a‖ - k n a * f a) ^ 2) Filter.atTop (nhds 0)
  obtain ⟨n,hn⟩ := (T.eventually (ge_mem_nhds (show 0 < δ/10001 by positivity))).exists
  --> n : ℕ;  hn : ∫ (a : Space), (f a / ‖a‖ - k n a * f a) ^ 2 ≤ δ / 10001
  refine ⟨fun x => k n x*f x,by fun_prop,integral_mono_ae (by fun_prop) (by fun_prop) ?_,fun u hu => ?_⟩
  --> ⊢ (fun x => (fun x => k n x * f x) x ^ 2) ≤ᵐ[volume] fun x => (f x / ‖x‖) ^ 2
  · filter_upwards [volume.ae_ne 0] with x h
    --> x : Space;  h : x ≠ 0  ⊢ (k n x * f x) ^ 2 ≤ (f x / ‖x‖) ^ 2
    linear_combination f x^2*pow_le_pow_left₀ (kb n x h).1 (kb n x h).2 2
  --> u : Space → ℝ;  hu : Test u
  --> ⊢ … ≤ 1.0001 * (∫ (x : Space), (fun x => k n x * f x) x * u x) ^ 2 + δ * ∫ (x : Space), u x ^ 2
  have c := cauchy_schwarz (μ:=volume) (f:=fun x => f x/‖x‖-k n x*f x) (g:=u) (Decays₂.memLp (by fun_prop)) (Decays₂.memLp (by fun_prop))
  --> c : (∫ (x : Space), (f x / ‖x‖ - k n x * f x) * u x) ^ 2 ≤ (∫ (x : Space), (f x / ‖x‖ - k n x * f x) ^ 2) * ∫ (x : Space), u x ^ 2
  have c := c.trans (mul_le_mul_of_nonneg_right hn (by positivity))
  --> c : (∫ (x : Space), (f x / ‖x‖ - k n x * f x) * u x) ^ 2 ≤ δ / 10001 * ∫ (x : Space), u x ^ 2
  simp only [sub_mul] at c ⊢
  --> c : (∫ (x : Space), f x / ‖x‖ * u x - k n x * f x * u x) ^ 2 ≤ δ / 10001 * ∫ (x : Space), u x ^ 2
  --> ⊢ … ≤ 1.0001 * (∫ (x : Space), k n x * f x * u x) ^ 2 + δ * ∫ (x : Space), u x ^ 2
  rw [integral_sub (by fun_prop) (by fun_prop)] at c
  --> c : ((∫ (a : Space), f a / ‖a‖ * u a) - ∫ (a : Space), k n a * f a * u a) ^ 2 ≤ δ / 10001 * ∫ (x : Space), u x ^ 2
  linarith [sq_nonneg ((∫ x, f x/‖x‖*u x)-1.0001*∫ x, k n x*f x*u x)]
lemma many (s) (H : ∀ m < 14, psd 196 fun i j => Big s m i j) {X χ B g : Space → ℝ} (sX : Slow X) (hX : ∀ᵐ x, 0 < X x ∧ PF (2*s+1) x = 1/X x)
    (tχ : Tempered χ) (wB : Weight B) (bχ : ∀ x, χ x^2 ≤ 1) (hg : ContDiff ℝ (⊤:ℕ∞) g) (tg : Tempered g) (bg : ∀ᵐ x, g x^2 ≤ PF (2*s) x)
    (hB : ∀ u, Test u → (∫ x, gradSq (fun x => χ x*u x) x)/2 ≤ ∫ x, (gradSq u x/2+B x*u x^2))
    {N up} (f : Config N → ℝ) (hf : Test f) (hP : Pauli up f) (n : ∫ x, f x^2 = 1) :
    -(2.0002*CostAll s) ≤ ∑ i, ∫ x, (gradSqOf i (fun x => g (x i)*f x) x/2+(B (x i)*g (x i)^2+(3.125+(X (x i)-37.5)/‖x i‖)*(χ (x i)*g (x i))^2+1e-8)*f x^2) := by
  generalize hI : MS ×ˢ range 12 = I
  --> I : Finset (ℤ × ℕ);  hI : MS ×ˢ range 12 = I
  have cI : I.card = 324 := by rw [← hI]; /-> ⊢ #(MS ×ˢ range 12) = 324 -/ simp [MS]
  choose h rh nh uh using fun p => regz (f:=fun x => χ x*g x*ff s p x) (by fun_prop) (1e-8/324) (by norm_num)
  --> h : ℤ × ℕ → Space → ℝ;  rh : ∀ (p : ℤ × ℕ), Rapid (h p)
  --> nh : ∀ (p : ℤ × ℕ), ∫ (x : Space), h p x ^ 2 ≤ ∫ (x : Space), (χ x * g x * ff s p x / ‖x‖) ^ 2
  --> uh : ∀ (p : ℤ × ℕ) (u : Space → ℝ), Test u → (∫ (x : Space), χ x * g x * ff s p x / ‖x‖ * u x) ^ 2 ≤ 1.0001 * (∫ (x : Space), h p x * u x) ^ 2 + 1e-8 / 324 * ∫ (x : Space), u x ^ 2
  obtain ⟨Y,wY,eY⟩ : ∃ Y : Space → ℝ, Weight Y ∧ ∀ x, B x*g x^2+(3.125+(X x-37.5)/‖x‖)*(χ x*g x)^2+1e-8 = Y x := ⟨fun x => B x*g x^2+(3.125+(X x-37.5)/‖x‖)*(χ x*g x)^2+1e-8,by fun_prop,fun _ => rfl⟩
  simp only [eY]
  --> ⊢ -(2.0002 * CostAll s) ≤ ∑ x, ∫ (x_1 : Config N), gradSqOf x (fun x_2 => g (x_2 x) * f x_2) x_1 / 2 + Y (x_1 x) * f x_1 ^ 2
  have one u (hu : Test u) : 0 ≤ (∫ x, (gradSq (fun x => g x*u x) x/2+Y x*u x^2))+1.0001*∑ p ∈ I, (∫ x, h p x*u x)*∫ x, h p x*u x := by
    have tu : Test fun x => g x*u x := ⟨hg.mul hu.1,hu.2.mul_left⟩
    have a := spec s H sX hX (v:=fun x => χ x*(g x*u x)) (by fun_prop)
    --> a : 0 ≤ ((∫ (x : Space), gradSq (fun x => χ x * (g x * u x)) x) / 2 + ∫ (x : Space), (3.125 + (X x - 37.5) / ‖x‖) * (χ x * (g x * u x)) ^ 2) + ∑ p ∈ MS ×ˢ range 12, (∫ (x : Space), ff s p x / ‖x‖ * (χ x * (g x * u x))) ^ 2
    have b := hB _ tu
    --> b : (∫ (x : Space), gradSq (fun x => χ x * (g x * u x)) x) / 2 ≤ ∫ (x : Space), gradSq (fun x => g x * u x) x / 2 + B x * (g x * u x) ^ 2
    have c := sum_le_sum (s:=I) fun p _ => uh p u hu
    --> c : ∑ i ∈ I, (∫ (x : Space), χ x * g x * ff s i x / ‖x‖ * u x) ^ 2 ≤ ∑ i ∈ I, (1.0001 * (∫ (x : Space), h i x * u x) ^ 2 + 1e-8 / 324 * ∫ (x : Space), u x ^ 2)
    simp only [show ∀ p x, χ x*g x*ff s p x/‖x‖*u x = ff s p x/‖x‖*(χ x*(g x*u x)) from fun _ _ => by ring,sum_add_distrib,← mul_sum,sum_const,cI,nsmul_eq_mul] at c
    --> c : ∑ x ∈ I, (∫ (x_1 : Space), ff s x x_1 / ‖x_1‖ * (χ x_1 * (g x_1 * u x_1))) ^ 2 ≤ 1.0001 * ∑ i ∈ I, (∫ (x : Space), h i x * u x) ^ 2 + 1e-8 / 324 * (↑324 * ∫ (x : Space), u x ^ 2)
    have d : (∫ x, (gradSq (fun x => g x*u x) x/2+Y x*u x^2)) = (∫ x, (gradSq (fun x => g x*u x) x/2+B x*(g x*u x)^2))+(∫ x, (3.125+(X x-37.5)/‖x‖)*(χ x*(g x*u x))^2)+1e-8*∫ x, u x^2 := by
      rw [← integral_const_mul]
      --> ⊢ … = … + ∫ (a : Space), 1e-8 * u a ^ 2
      iterate 2 rw [← integral_add (by fun_prop) (by fun_prop)]
      --> ⊢ … = ∫ (a : Space), gradSq (fun x => g x * u x) a / 2 + B a * (g a * u a) ^ 2 + (3.125 + (X a - 37.5) / ‖a‖) * (χ a * (g a * u a)) ^ 2 + 1e-8 * u a ^ 2
      congr 1; funext x; rw [← eY]; /-> x : Space  ⊢ gradSq (fun x => g x * u x) x / 2 + (B x * g x ^ 2 + (3.125 + (X x - 37.5) / ‖x‖) * (χ x * g x) ^ 2 + 1e-8) * u x ^ 2 = gradSq (fun x => g x * u x) x / 2 + B x * (g x * u x) ^ 2 + (3.125 + (X x - 37.5) / ‖x‖) * (χ x * (g x * u x)) ^ 2 + 1e-8 * u x ^ 2 -/ ring
    rw [hI] at a; simp only [← sq]; push_cast at c; /-> a : 0 ≤ … + ∑ p ∈ I, …;  c : … ≤ … + 1e-8 / 324 * (324 * ∫ (x : Space), u x ^ 2)  ⊢ 0 ≤ … + 1.0001 * ∑ x ∈ I, (∫ (x_1 : Space), h x x_1 * u x_1) ^ 2 -/ linarith
  have two i : 0 ≤ (∫ x, (gradSqOf i (fun x => g (x i)*f x) x/2+Y (x i)*f x^2))+1.0001*∑ p ∈ I, rdm₁ f i (h p) (h p) := by
    have ti : Test fun x => g (x i)*f x := ⟨ContDiff.mul (by fun_prop) hf.1, hf.2.mul_left⟩
    have qq (F : Config N → ℝ) (_ : Test F) : Integrable fun x => gradSqOf i F x/2+Y (x i)*f x^2 := by fun_prop
    have l := (Slice.one i).lifts_of_integrable (ψ:=f) (q:=fun u => ∫ x, (gradSq (fun x => g x*u x) x/2+Y x*u x^2)) (qq _ ti) (fun x => by
      --> x : Config N
      --> ⊢ ∫ (x_1 : Space), gradSq (fun x_2 => g x_2 * (fun y => f ((Slice.one i).put x y)) x_2) x_1 / 2 + Y x_1 * (fun y => f ((Slice.one i).put x y)) x_1 ^ 2 = ∫ (y : Space), gradSqOf i (fun x => g (x i) * f x) ((Slice.one i).put x y) / 2 + Y ((Slice.one i).put x y i) * f ((Slice.one i).put x y) ^ 2
      have := fun k => (Slice.one i).pd_put ti.differentiable x (unit k)
      --> this : ∀ (k : Fin 3) (y : Space), pd (unit k) (fun y => g ((Slice.one i).put x y i) * f ((Slice.one i).put x y)) y = pd ((Slice.one i).embed (unit k)) (fun x => g (x i) * f x) ((Slice.one i).put x y)
      simp at this
      --> this : ∀ (k : Fin 3) (y : Space), pd (unit k) (fun y => g y * f (Function.update x i y)) y = pd (unitOf i k) (fun x => g (x i) * f x) (Function.update x i y)
      simp [gradSq,gradSqOf,this])
    --> l : (Slice.one i).Lifts f (fun u => ∫ (x : Space), gradSq (fun x => g x * u x) x / 2 + Y x * u x ^ 2) (∫ (x : Config N), gradSqOf i (fun x => g (x i) * f x) x / 2 + Y (x i) * f x ^ 2)
    have l2 := l.add ((Slice.Lifts.sum I fun p _ => (Slice.one i).lifts_overlaps hf.rapid (rh p).weight (rh p).weight).const_mul 1.0001)
    --> l2 : (Slice.one i).Lifts f (fun u => (∫ (x : Space), gradSq (fun x => g x * u x) x / 2 + Y x * u x ^ 2) + 1.0001 * ∑ a ∈ I, (∫ (y : Space), h a y * u y) * ∫ (y : Space), h a y * u y) ((∫ (x : Config N), gradSqOf i (fun x => g (x i) * f x) x / 2 + Y (x i) * f x ^ 2) + 1.0001 * ∑ a ∈ I, (Slice.one i).rdm f (h a) (h a))
    have := le_of_le_of_eq (integral_nonneg fun x => one _ ((Slice.one i).test hf x)) l2.2
    --> this : 0 ≤ (∫ (x : Config N), gradSqOf i (fun x => g (x i) * f x) x / 2 + Y (x i) * f x ^ 2) + 1.0001 * ∑ a ∈ I, (Slice.one i).rdm f (h a) (h a)
    simpa using this
  have oc p : ∑ i, rdm₁ f i (h p) (h p) ≤ 2*∑ a ∈ range 196, ∑ b ∈ range 196, dL s p.1.natAbs p.2 a*Mt (2*s) p.1.natAbs a b*dL s p.1.natAbs p.2 b := by
    have a t : -(∫ x, h p x^2) ≤ ∑ i with spin up i = t, -rdm₁ f i (h p) (h p) := by
      simpa [n,spinRdm₁] using spinRdm₁_le t hP hf.rapid (rh p)
    have a := add_spins (a 0) (a 1)
    --> a : (-∫ (x : Space), h p x ^ 2) + -∫ (x : Space), h p x ^ 2 ≤ ∑ i, -rdm₁ f i (h p) (h p)
    rw [sum_neg_distrib] at a
    --> a : (-∫ (x : Space), h p x ^ 2) + -∫ (x : Space), h p x ^ 2 ≤ -∑ x, rdm₁ f x (h p) (h p)
    have b := mat2 (2*s) {p.1} fun _ => dL s p.1.natAbs p.2
    --> b : ∫ (x : Space), PF (2 * s) x * ‖x‖ ^ (2 * s % 2) * ((∑ m ∈ {p.1}, ∑ a ∈ range 196, dL s p.1.natAbs p.2 a * SS m a x) / ‖x‖) ^ 2 = ∑ m ∈ {p.1}, ∑ a ∈ range 196, ∑ b ∈ range 196, dL s p.1.natAbs p.2 a * Mt (2 * s) m.natAbs a b * dL s p.1.natAbs p.2 b
    simp only [sum_singleton,Nat.mul_mod_right,pow_zero,mul_one,← ff.eq_1] at b
    --> b : ∫ (x : Space), PF (2 * s) x * (ff s p x / ‖x‖) ^ 2 = ∑ a ∈ range 196, ∑ b ∈ range 196, dL s p.1.natAbs p.2 a * Mt (2 * s) p.1.natAbs a b * dL s p.1.natAbs p.2 b
    have c : (∫ x, (χ x*g x*ff s p x/‖x‖)^2) ≤ ∫ x, PF (2*s) x*(ff s p x/‖x‖)^2 := integral_mono_ae (by fun_prop) (by fun_prop) (by
      --> ⊢ (fun x => (χ x * g x * ff s p x / ‖x‖) ^ 2) ≤ᵐ[volume] fun x => PF (2 * s) x * (ff s p x / ‖x‖) ^ 2
      filter_upwards [bg] with x h
      --> rh : ∀ (p : ℤ × ℕ), Rapid (h✝ p)
      --> nh : ∀ (p : ℤ × ℕ), ∫ (x : Space), h✝ p x ^ 2 ≤ ∫ (x : Space), (χ x * g x * ff s p x / ‖x‖) ^ 2
      --> uh : ∀ (p : ℤ × ℕ) (u : Space → ℝ), Test u → … ≤ 1.0001 * (∫ (x : Space), h✝ p x * u x) ^ 2 + 1e-8 / 324 * ∫ (x : Space), u x ^ 2
      --> one : ∀ (u : Space → ℝ), Test u → 0 ≤ … + 1.0001 * ∑ p ∈ I, (∫ (x : Space), h✝ p x * u x) * ∫ (x : Space), h✝ p x * u x
      --> two : ∀ (i : Fin N), 0 ≤ … + 1.0001 * ∑ p ∈ I, rdm₁ f i (h✝ p) (h✝ p)
      --> a✝ : ∀ (t : ℕ), -∫ (x : Space), h✝ p x ^ 2 ≤ ∑ i with spin up i = t, -rdm₁ f i (h✝ p) (h✝ p)
      --> a : (-∫ (x : Space), h✝ p x ^ 2) + -∫ (x : Space), h✝ p x ^ 2 ≤ -∑ x, rdm₁ f x (h✝ p) (h✝ p)
      --> x : Space;  h : g x ^ 2 ≤ PF (2 * s) x
      --> ⊢ (χ x * g x * ff s p x / ‖x‖) ^ 2 ≤ PF (2 * s) x * (ff s p x / ‖x‖) ^ 2
      linear_combination (ff s p x/‖x‖)^2*(h+g x^2*bχ x))
    linarith [nh p]
  have a := sum_nonneg (s:=univ) fun i _ => two i
  --> a : 0 ≤ ∑ i, ((∫ (x : Config N), gradSqOf i (fun x => g (x i) * f x) x / 2 + Y (x i) * f x ^ 2) + 1.0001 * ∑ p ∈ I, rdm₁ f i (h p) (h p))
  have b := sum_le_sum (s:=I) fun p _ => oc p
  --> b : ∑ i ∈ I, ∑ i_1, rdm₁ f i_1 (h i) (h i) ≤ ∑ i ∈ I, 2 * ∑ a ∈ range 196, ∑ b ∈ range 196, dL s i.1.natAbs i.2 a * Mt (2 * s) i.1.natAbs a b * dL s i.1.natAbs i.2 b
  rw [sum_add_distrib,← mul_sum,sum_comm] at a
  --> a : 0 ≤ (∑ x, ∫ (x_1 : Config N), gradSqOf x (fun x_2 => g (x_2 x) * f x_2) x_1 / 2 + Y (x_1 x) * f x_1 ^ 2) + 1.0001 * ∑ y ∈ I, ∑ x, rdm₁ f x (h y) (h y)
  have c : CostAll s = ∑ m ∈ MS, Cost s m.natAbs := by
    rw [CostAll,MS,Int.Icc_eq_finset_map,sum_map]
    --> ⊢ ∑ m ∈ range 27, Cost s (m - 13 + (13 - m)) = ∑ x ∈ range (13 + 1 - -13).toNat, Cost s ((Nat.castEmbedding.trans (addLeftEmbedding (-13))) x).natAbs
    refine sum_congr rfl fun m _ => congrArg _ ?_
    --> m : ℕ;  x✝ : m ∈ range (13 + 1 - -13).toNat
    --> ⊢ m - 13 + (13 - m) = ((Nat.castEmbedding.trans (addLeftEmbedding (-13))) m).natAbs
    show _ = (-13+(m:ℤ)).natAbs
    --> ⊢ m - 13 + (13 - m) = (-13 + ↑m).natAbs
    omega
  rw [← mul_sum] at b
  --> b : … ≤ 2 * ∑ i ∈ I, …
  conv_rhs at b => rw [← hI,sum_product]
  --> b : … ≤ 2 * ∑ x ∈ MS, ∑ y ∈ range 12, ∑ a ∈ range 196, ∑ b ∈ range 196, dL s (x, y).1.natAbs (x, y).2 a * Mt (2 * s) (x, y).1.natAbs a b * dL s (x, y).1.natAbs (x, y).2 b
  simp only [Cost] at c b; /-> c : CostAll s = ∑ m ∈ MS, ∑ k ∈ range 12, ∑ a ∈ range 196, ∑ b ∈ range 196, dL s m.natAbs k a * Mt (2 * s) m.natAbs a b * dL s m.natAbs k b;  b : … ≤ 2 * ∑ x ∈ MS, ∑ x_1 ∈ range 12, ∑ x_2 ∈ range 196, ∑ x_3 ∈ range 196, dL s x.natAbs x_1 x_2 * Mt (2 * s) x.natAbs x_2 x_3 * dL s x.natAbs x_1 x_3 -/ linarith
end W
end
end

-- Module Fin
def Fin.Facts : Prop :=
  (∀ «s» : ℕ, «s» < (4 : ℕ) → (∀ «k» : ℕ, «k» < (200 : ℕ) → ((0.00001 : ℝ) ≤ (Numerics.«pLow» «s» (0 : ℝ) (0.000001 : ℝ) (Numerics.«ctr» (0 : ℝ) (1 : ℝ) (199 : ℕ) «k») (Numerics.«hw» (1 : ℝ) (199 : ℕ)))))) ∧
  True
section
noncomputable section
namespace W
open QM Finset Numerics
lemma tail {s x} (hZ : ∀ a < 56, 0 ≤ Zc a ∧ Zc a ≤ 9) (hg : ∀ a < 28, |ga s a| ≤ 10 ∧ |gz s a| ≤ 100 ∧ 0.0001 ≤ gb s a ∧ gb s a ≤ 100000) (he : 0.000001 ≤ eps s) (hr : 10000000 ≤ ‖x‖) (p1 : 0.00001 ≤ PF (2*s+1) x) (p0 : 0.00001 ≤ PF (2*s) x) : Good s x := by
  have E0 a : 0 ≤ EE s a x := (Real.exp_pos _).le
  have E a (ha : a < 28) : EE s a x*‖x‖ ≤ 1e-20 := by
    obtain ⟨_,z,b,_⟩ := hg a ha
    --> left✝ : |ga s a| ≤ 10;  z : |gz s a| ≤ 100;  b : 1e-4 ≤ gb s a;  right✝ : gb s a ≤ 100000
    have n : ‖ax (gz s a)‖ = |gz s a| := by rw [n3]; /-> ⊢ √((ax (gz s a)).ofLp 0 ^ 2 + (ax (gz s a)).ofLp 1 ^ 2 + (ax (gz s a)).ofLp 2 ^ 2) = |gz s a| -/ simp [ax,Real.sqrt_sq_eq_abs]
    have d : ‖x‖/2 ≤ ‖x-ax (gz s a)‖ := by linarith [norm_sub_norm_le x (ax (gz s a))]
    have d : 0.0001*(‖x‖/2)^2 ≤ gb s a*‖x-ax (gz s a)‖^2 := by gcongr
    have e : EE s a x*Real.exp ‖x‖ ≤ 1 := by rw [EE,← Real.exp_add,Real.exp_le_one_iff]; /-> ⊢ -gb s a * ‖x - ax (gz s a)‖ ^ 2 + ‖x‖ ≤ 0 -/ nlinarith only [d,hr]
    have f := Real.pow_div_factorial_le_exp _ (norm_nonneg x) 5
    --> f : ‖x‖ ^ 5 / ↑(Nat.factorial 5) ≤ Real.exp ‖x‖
    norm_num [Nat.factorial] at f
    --> f : ‖x‖ ^ 5 / 120 ≤ Real.exp ‖x‖
    have k := mul_le_mul_of_nonneg_left (pow_le_pow_left₀ (by norm_num) hr 4) (mul_nonneg (E0 a) (norm_nonneg x))
    --> k : EE s a x * ‖x‖ * 10000000 ^ 4 ≤ EE s a x * ‖x‖ * ‖x‖ ^ 4
    linarith only [k,e,mul_le_mul_of_nonneg_left f (E0 a)]
  have E1 a (ha : a < 28) : EE s a x ≤ 1e-27 := by nlinarith only [E a ha,E0 a,hr]
  have S (f h : ℕ → ℝ) (A B : ℝ) (p : ∀ a < 28, |f a| ≤ A) (q : ∀ a < 28, |h a| ≤ B) : |∑ a ∈ range 28, f a*h a| ≤ 28*(A*B) := by
    refine (abs_sum_le_sum_abs _ _).trans ((sum_le_sum (g:=fun _ => A*B) fun a ha => ?_).trans (by simp))
    --> a : ℕ;  ha : a ∈ range 28  ⊢ |f a * h a| ≤ A * B
    exact norm_mul_le_of_le (a₁:=f a) (p a (mem_range.1 ha)) (q a (mem_range.1 ha))
  have am {a b A B : ℝ} (p : |a| ≤ A) (q : |b| ≤ B) : |a*b| ≤ A*B := norm_mul_le_of_le (a₁:=a) p q
  have E2 a ha := (abs_of_nonneg (E0 a)).trans_le (E1 a ha)
  --> E2 : ∀ a < 28, |EE s a x| ≤ 1e-27
  have ab a (ha : a < 28) : |ga s a*gb s a| ≤ 10*100000 := am (hg a ha).1 (abs_le.2 (by constructor <;> linarith [(hg a ha).2.2]))
  have g : |gg s x| ≤ 1e-20 := (S _ _ _ _ (fun a ha => (hg a ha).1) E2).trans (by norm_num)
  have g1 := S _ (fun a => EE s a x*(‖x‖-gz s a*cs x)) _ 2e-20 ab (fun a ha => by
    --> a : ℕ;  ha : a < 28  ⊢ |EE s a x * (‖x‖ - gz s a * cs x)| ≤ 2e-20
    have := abs_le.1 (am (E2 a ha) (am (hg a ha).2.1 (csb x)))
    --> this : -(1e-27 * (100 * 1)) ≤ EE s a x * (gz s a * cs x) ∧ EE s a x * (gz s a * cs x) ≤ 1e-27 * (100 * 1)
    exact abs_le.2 (by constructor <;> linarith [E a ha,mul_nonneg (E0 a) (norm_nonneg x)]))
  --> g1 : |∑ a ∈ range 28, ga s a * gb s a * (EE s a x * (‖x‖ - gz s a * cs x))| ≤ 28 * (10 * 100000 * 2e-20)
  have g2 := S _ _ _ _ (fun a ha => am (ab a ha) (hg a ha).2.1) E2
  --> g2 : |∑ a ∈ range 28, ga s a * gb s a * gz s a * EE s a x| ≤ 28 * (10 * 100000 * 100 * 1e-27)
  have sq' {a A : ℝ} (p : |a| ≤ A) : a^2 ≤ A^2 := sq_le_sq' (abs_le.1 p).1 (abs_le.1 p).2
  have G : gradSq (gg s) x ≤ 1e-8 := by
    rw [grad]; /-> ⊢ 4 * ((∑ a ∈ range 28, ga s a * gb s a * (EE s a x * (‖x‖ - gz s a * cs x))) ^ 2 + (1 - cs x ^ 2) * (∑ a ∈ range 28, ga s a * gb s a * gz s a * EE s a x) ^ 2) ≤ 1e-8 -/ linarith only [sq' g1,sq' g2,sq_nonneg (cs x*∑ a ∈ range 28, ga s a*gb s a*gz s a*EE s a x)]
  have z a (ha : a ∈ range 56) := hZ a (mem_range.1 ha)
  --> z : ∀ a ∈ range 56, 0 ≤ Zc a ∧ Zc a ≤ 9
  have bb (r:ℝ) (h : 0 ≤ r) : |bm r| ≤ 1 ∧ be r ≤ 5 := by
    have a := bt0 h
    --> a : 0 ≤ bt r
    have b := bt1 r
    --> b : bt r ≤ 1
    constructor
    --> ⊢ |bm r| ≤ 1
    · rw [bm,abs_sq]; /-> ⊢ (1 - bt r ^ 2) ^ 2 ≤ 1 -/ apply pow_le_one₀ <;> nlinarith only [a,b]
    --> ⊢ be r ≤ 5
    · rw [be,div_le_iff₀ (by positivity)]; /-> ⊢ 4 * bt r - 3 * bt r ^ 3 ≤ 5 * max r 0.9 -/ linarith only [b,pow_nonneg a 3,le_max_right r 0.9]
  have m : |MM s x| ≤ 504 := (abs_sum_le_sum_abs _ _).trans ((sum_le_sum fun a ha => am ((abs_of_nonneg (z a ha).1).trans_le (z a ha).2) (bb _ (norm_nonneg _)).1).trans (by norm_num))
  have v : ∑ a ∈ range 56, Zc a*be ‖x-RR s a‖ ≤ 2520 := (sum_le_sum (g:=fun _ => 45) fun a ha => by nlinarith only [(z a ha).1,(z a ha).2,(bb _ (norm_nonneg (x-RR s a))).2]).trans (by norm_num)
  have lim (f : ℝ → ℝ) (h : Filter.Tendsto f .atTop .atTop) r : Filter.Tendsto (fun w => KK (f w) r) .atTop (nhds 0) := by
    refine squeeze_zero_norm (fun w => abs_softCoulomb_le (by positivity) r) ?_
    --> ⊢ Filter.Tendsto (fun w => 2 * (1 / √(f w)) / √Real.pi) Filter.atTop (nhds 0)
    simpa using (((Real.tendsto_sqrt_atTop.comp h).inv_tendsto_atTop).const_mul 2).div_const √Real.pi
  have l1 := tendsto_finsetSum (range 20) fun a _ => (lim _ (Filter.tendsto_atTop_add_const_right _ (uv s a) Filter.tendsto_id) ‖x-ax (uz s a)‖).const_mul (uq s a)
  --> l1 : Filter.Tendsto (fun b => ∑ c ∈ range 20, uq s c * KK (id b + uv s c) ‖x - ax (uz s c)‖) Filter.atTop (nhds (∑ c ∈ range 20, uq s c * 0))
  have l2 := lim _ (Filter.tendsto_id.atTop_add_atTop Filter.tendsto_id) 0
  --> l2 : Filter.Tendsto (fun w => KK (id w + id w) 0) Filter.atTop (nhds 0)
  obtain ⟨w,w0,u,k⟩ : ∃ w > 0, -1 ≤ UU s w x ∧ KK (w+w) 0 ≤ 1 := ((Filter.eventually_gt_atTop 0).and ((l1.eventually (le_mem_nhds (by simp))).and (l2.eventually (ge_mem_nhds one_pos)))).exists
  refine ⟨w,w0,p1,by linarith only [sq' g,p0],fun y l h => ?_⟩
  --> y : ℝ;  l : Real.exp (-0.96 * MM s x) ≤ y;  h : y ≤ 1
  --> ⊢ gg s x ^ 2 * (VV s x + KK (w + w) 0 + 1 / ‖x‖ + y * (3.125 + (1 / PF (2 * s + 1) x - 37.5) / ‖x‖)) + 1e-8 + 0.5001 * gradSq (gg s) x + 1 / ‖x‖ - 1 / ‖x - BB s‖ - eps s ≤ 2 * |gg s x| * UU s w x
  have y0 := (Real.exp_pos _).le.trans l
  --> y0 : 0 ≤ y
  have r1 := one_div_le_one_div_of_le (by norm_num) hr
  --> r1 : 1 / ‖x‖ ≤ 1 / 10000000
  have x1 : 1/PF (2*s+1) x ≤ 100000 := (one_div_le_one_div_of_le (by norm_num) p1).trans (by norm_num)
  have x2 : (1/PF (2*s+1) x-37.5)/‖x‖ ≤ 1 := div_le_one_of_le₀ (by linarith only [x1,hr]) (norm_nonneg _)
  have T : VV s x+KK (w+w) 0+1/‖x‖+y*(3.125+(1/PF (2*s+1) x-37.5)/‖x‖) ≤ 1000000 := by
    unfold VV; /-> ⊢ ∑ a ∈ range 56, Zc a * be ‖x - RR s a‖ + MM s x ^ 2 / 2 + KK (w + w) 0 + 1 / ‖x‖ + … ≤ 1000000 -/ linarith only [v,sq' m,k,r1,h,mul_le_mul_of_nonneg_left x2 y0]
  linarith only [mul_le_mul_of_nonneg_left T (sq_nonneg (gg s x)),sq' g,g,G,r1,he,show 0 ≤ 1/‖x-BB s‖ by positivity,mul_le_mul_of_nonneg_left u (abs_nonneg (gg s x))]
lemma good (H : Cell.Facts) (T : ∀ s < 4, ∀ k < 200, 0.00001 ≤ pLow s 0 0.000001 (ctr 0 1 199 k) (hw 1 199)) {s} (hs : s < 2) (x) (x0 : x ≠ 0) (xB : x ≠ BB s) : Good s x := by
  obtain ⟨hZ,hg,he,⟨r0,r1⟩,H,_⟩ := H
  --> hZ : ∀ a < 56, 0 ≤ Zc a ∧ Zc a ≤ 9
  --> hg : ∀ s < 2, ∀ a < 28, |ga s a| ≤ 10 ∧ |gz s a| ≤ 100 ∧ 1e-4 ≤ gb s a ∧ gb s a ≤ 100000
  --> he : ∀ s < 2, 1e-6 ≤ eps s;  r0 : dR 0 ≤ 0;  r1 : 10000000 ≤ dR nR;  right✝ : True
  rcases le_total 10000000 ‖x‖ with h|h
  --> h : 10000000 ≤ ‖x‖
  · obtain ⟨k,hk,b⟩ := Nr.split (show Nr (cs x) 0 1 by simpa [Nr] using csb x) 199
    --> k : ℕ;  hk : k < 199 + 1;  b : Nr (cs x) (ctr 0 1 199 k) (hw 1 199)
    have a : Nr (Real.exp (-‖x‖/2)) 0 0.000001 := by
      rw [Nr,sub_zero,Real.abs_exp,neg_div,Real.exp_neg]
      --> ⊢ (Real.exp (‖x‖ / 2))⁻¹ ≤ 1e-6
      exact (inv_anti₀ (b:=(1000000:ℝ)) (by norm_num) (by linarith [Real.add_one_le_exp (‖x‖/2)])).trans (by norm_num)
    exact tail hZ (hg s hs) (he s hs) h ((T _ (by omega) k hk).trans (plow _ a b)) ((T _ (by omega) k hk).trans (plow _ a b))
  --> h : ‖x‖ ≤ 10000000
  have n : nR-1+1 = nR := Nat.succ_pred fun (e : nR = 0) => by rw [e] at r1; /-> r1 : 10000000 ≤ dR 0;  e : nR = 0  ⊢ False -/ linarith
  obtain ⟨i,hi,l,u⟩ := cov dR (nR-1) (r0.trans (norm_nonneg x)) (by rw [n]; /-> ⊢ ‖x‖ ≤ dR nR -/ linarith)
  --> i : ℕ;  hi : i < nR - 1 + 1;  l : dR i ≤ ‖x‖;  u : ‖x‖ ≤ dR (i + 1)
  have a : Nr ‖x‖ (rm i) (rh i) := abs_le.2 (by unfold rm rh; /-> ⊢ -((dR (i + 1) - dR i) / 2) ≤ ‖x‖ - (dR i + dR (i + 1)) / 2 ∧ ‖x‖ - (dR i + dR (i + 1)) / 2 ≤ (dR (i + 1) - dR i) / 2 -/ constructor <;> linarith)
  obtain ⟨t,p,ht,hp,e0,e1,e2,ec⟩ := polar x x0
  --> t p : ℝ;  ht : Nr t (Real.pi / 2) (Real.pi / 2);  hp : Nr p 0 Real.pi
  --> e0 : x.ofLp 0 = ‖x‖ * Real.sin t * Real.cos p;  e1 : x.ofLp 1 = ‖x‖ * Real.sin t * Real.sin p
  --> e2 : x.ofLp 2 = ‖x‖ * Real.cos t;  ec : Real.cos t = cs x
  obtain ⟨j,hj,b⟩ := ht.split (nT i)
  --> j : ℕ;  hj : j < nT i + 1
  --> b : Nr t (ctr (Real.pi / 2) (Real.pi / 2) (nT i) j) (hw (Real.pi / 2) (nT i))
  obtain ⟨k,hk,c⟩ := hp.split (nP i)
  --> k : ℕ;  hk : k < nP i + 1;  c : Nr p (ctr 0 Real.pi (nP i) k) (hw Real.pi (nP i))
  obtain ⟨A,B⟩ := H s hs i (by omega) j hj
  --> B : ∀ k < nS s i j 0 + 1, ∀ l < nS s i j 1 + 1, 0 ≤ cellT s (ctr (rm i) (rh i) (nS s i j 0) k) (hw (rh i) (nS s i j 0)) (ctr (tm i j) (th i) (nS s i j 1) l) (hw (th i) (nS s i j 1)) (dV s i j) (dM s i j) (Real.exp (dW s i j))
  obtain ⟨p',hp',c,A⟩ : ∃ p' h', Nr p p' h' ∧ 0 ≤ vSec s (rm i) (rh i) (tm i j) (th i) p' h' (dV s i j) (dM s i j) := by
    rcases A k hk with A|A
    --> A : 0 ≤ vSec s (rm i) (rh i) (tm i j) (th i) (ctr 0 Real.pi (nP i) k) (hw Real.pi (nP i)) (dV s i j) (dM s i j)
    · exact ⟨_,_,c,A⟩
    --> A : ∀ u < 4, 0 ≤ vSec s (rm i) (rh i) (tm i j) (th i) (ctr (ctr 0 Real.pi (nP i) k) (hw Real.pi (nP i)) 3 u) (hw (hw Real.pi (nP i)) 3) (dV s i j) (dM s i j) ∨ ∀ v < 4, 0 ≤ vSec s (rm i) (rh i) (tm i j) (th i) (ctr (ctr (ctr 0 Real.pi (nP i) k) (hw Real.pi (nP i)) 3 u) (hw (hw Real.pi (nP i)) 3) 3 v) (hw (hw (hw Real.pi (nP i)) 3) 3) (dV s i j) (dM s i j)
    obtain ⟨k,hk,c⟩ := c.split 3
    --> hk✝ : k✝ < nP i + 1;  c✝ : Nr p (ctr 0 Real.pi (nP i) k✝) (hw Real.pi (nP i))
    --> A : ∀ u < 4, 0 ≤ vSec s (rm i) (rh i) (tm i j) (th i) (ctr (ctr 0 Real.pi (nP i) k✝) (hw Real.pi (nP i)) 3 u) (hw (hw Real.pi (nP i)) 3) (dV s i j) (dM s i j) ∨ ∀ v < 4, 0 ≤ vSec s (rm i) (rh i) (tm i j) (th i) (ctr (ctr (ctr 0 Real.pi (nP i) k✝) (hw Real.pi (nP i)) 3 u) (hw (hw Real.pi (nP i)) 3) 3 v) (hw (hw (hw Real.pi (nP i)) 3) 3) (dV s i j) (dM s i j)
    --> hk : k < 3 + 1
    --> c : Nr p (ctr (ctr 0 Real.pi (nP i) k✝) (hw Real.pi (nP i)) 3 k) (hw (hw Real.pi (nP i)) 3)
    rcases A k hk with A|A
    --> A : 0 ≤ vSec s (rm i) (rh i) (tm i j) (th i) (ctr (ctr 0 Real.pi (nP i) k✝) (hw Real.pi (nP i)) 3 k) (hw (hw Real.pi (nP i)) 3) (dV s i j) (dM s i j)
    · exact ⟨_,_,c,A⟩
    --> A : ∀ v < 4, 0 ≤ vSec s (rm i) (rh i) (tm i j) (th i) (ctr (ctr (ctr 0 Real.pi (nP i) k✝) (hw Real.pi (nP i)) 3 k) (hw (hw Real.pi (nP i)) 3) 3 v) (hw (hw (hw Real.pi (nP i)) 3) 3) (dV s i j) (dM s i j)
    obtain ⟨k,hk,c⟩ := c.split 3
    --> hk✝¹ : k✝¹ < nP i + 1;  c✝¹ : Nr p (ctr 0 Real.pi (nP i) k✝¹) (hw Real.pi (nP i))
    --> A✝ : ∀ u < 4, 0 ≤ vSec s (rm i) (rh i) (tm i j) (th i) (ctr (ctr 0 Real.pi (nP i) k✝¹) (hw Real.pi (nP i)) 3 u) (hw (hw Real.pi (nP i)) 3) (dV s i j) (dM s i j) ∨ ∀ v < 4, 0 ≤ vSec s (rm i) (rh i) (tm i j) (th i) (ctr (ctr (ctr 0 Real.pi (nP i) k✝¹) (hw Real.pi (nP i)) 3 u) (hw (hw Real.pi (nP i)) 3) 3 v) (hw (hw (hw Real.pi (nP i)) 3) 3) (dV s i j) (dM s i j)
    --> hk✝ : k✝ < 3 + 1
    --> c✝ : Nr p (ctr (ctr 0 Real.pi (nP i) k✝¹) (hw Real.pi (nP i)) 3 k✝) (hw (hw Real.pi (nP i)) 3)
    --> A : ∀ v < 4, 0 ≤ vSec s (rm i) (rh i) (tm i j) (th i) (ctr (ctr (ctr 0 Real.pi (nP i) k✝¹) (hw Real.pi (nP i)) 3 k✝) (hw (hw Real.pi (nP i)) 3) 3 v) (hw (hw (hw Real.pi (nP i)) 3) 3) (dV s i j) (dM s i j)
    --> c : Nr p (ctr (ctr (ctr 0 Real.pi (nP i) k✝¹) (hw Real.pi (nP i)) 3 k✝) (hw (hw Real.pi (nP i)) 3) 3 k) (hw (hw (hw Real.pi (nP i)) 3) 3)
    exact ⟨_,_,c,A k hk⟩
  have v := vok (x:=x) (fun a ha => (hZ a (mem_range.1 ha)).1) A (by
    --> ⊢ ‖x - !₂[rm i * Real.sin (tm i j) * Real.cos p', rm i * Real.sin (tm i j) * Real.sin p', rm i * Real.cos (tm i j)]‖ ≤ √(rh i ^ 2 + (rm i + rh i) * |rm i| * (th i ^ 2 + |Real.sin (tm i j)| * hp' ^ 2))
    have := sec (norm_nonneg x) a b c
    rw [← e0,← e1,← e2] at this
    --> this : (x.ofLp 0 - rm i * Real.sin (ctr (Real.pi / 2) (Real.pi / 2) (nT i) j) * Real.cos p') ^ 2 + (x.ofLp 1 - rm i * Real.sin (ctr (Real.pi / 2) (Real.pi / 2) (nT i) j) * Real.sin p') ^ 2 + (x.ofLp 2 - rm i * Real.cos (ctr (Real.pi / 2) (Real.pi / 2) (nT i) j)) ^ 2 ≤ rh i ^ 2 + (rm i + rh i) * |rm i| * (hw (Real.pi / 2) (nT i) ^ 2 + |Real.sin (ctr (Real.pi / 2) (Real.pi / 2) (nT i) j)| * hp' ^ 2)
    rw [n3]; /-> ⊢ √((x - …).ofLp 0 ^ 2 + (x - !₂[rm i * Real.sin (tm i j) * Real.cos p', rm i * Real.sin (tm i j) * Real.sin p', rm i * Real.cos (tm i j)]).ofLp 1 ^ 2 + (x - !₂[rm i * Real.sin (tm i j) * Real.cos p', rm i * Real.sin (tm i j) * Real.sin p', rm i * Real.cos (tm i j)]).ofLp 2 ^ 2) ≤ … -/ exact Real.sqrt_le_sqrt this)
  --> v : MM s x ≤ dM s i j ∧ VV s x ≤ dV s i j
  obtain ⟨k1,h1,a⟩ := a.split (nS s i j 0)
  --> k1 : ℕ;  h1 : k1 < nS s i j 0 + 1
  --> a : Nr ‖x‖ (ctr (rm i) (rh i) (nS s i j 0) k1) (hw (rh i) (nS s i j 0))
  obtain ⟨k2,h2,b⟩ := b.split (nS s i j 1)
  --> k2 : ℕ;  h2 : k2 < nS s i j 1 + 1
  --> b : Nr t (ctr … (hw (Real.pi / 2) (nT i)) (nS s i j 1) k2) (hw (hw (Real.pi / 2) (nT i)) (nS s i j 1))
  have b := b.cos
  --> b : Nr (Real.cos t) (Real.cos …) (hcos (ctr (ctr (Real.pi / 2) (Real.pi / 2) (nT i) j) (hw (Real.pi / 2) (nT i)) (nS s i j 1) k2) …)
  rw [ec] at b
  --> b : Nr (cs x) (Real.cos (ctr (ctr (Real.pi / 2) (Real.pi / 2) (nT i) j) (hw (Real.pi / 2) (nT i)) (nS s i j 1) k2)) (hcos (ctr (ctr (Real.pi / 2) (Real.pi / 2) (nT i) j) (hw (Real.pi / 2) (nT i)) (nS s i j 1) k2) (hw (hw (Real.pi / 2) (nT i)) (nS s i j 1)))
  exact cellok (B k1 h1 k2 h2) (Real.exp_pos _) x0 xB a b v (pcell _ a b)
def QQ : Space ≃ₗᵢ[ℝ] Space := LinearIsometry.toLinearIsometryEquiv
  { toFun := fun x => !₂[Qa (x 0) (x 1) (x 2),Qb (x 0) (x 1) (x 2),Qc (x 0) (x 1) (x 2)]
    map_add' := fun x y => by ext k; fin_cases k <;> simp [Qa,Qb,Qc] <;> ring
    map_smul' := fun x y => by ext k; /-> k : Fin 3  ⊢ !₂[Qa ((x • y).ofLp 0) ((x • y).ofLp 1) ((x • y).ofLp 2), Qb ((x • y).ofLp 0) ((x • y).ofLp 1) ((x • y).ofLp 2), Qc ((x • y).ofLp 0) ((x • y).ofLp 1) ((x • y).ofLp 2)].ofLp k = ((RingHom.id ℝ) x • !₂[Qa (y.ofLp 0) (y.ofLp 1) (y.ofLp 2), Qb (y.ofLp 0) (y.ofLp 1) (y.ofLp 2), Qc (y.ofLp 0) (y.ofLp 1) (y.ofLp 2)]).ofLp k -/ fin_cases k <;> simp [Qa,Qb,Qc] <;> ring
    norm_map' := fun x => by rw [n3,n3]; congr 1; simp [Qa,Qb,Qc]; ring } rfl
def HH (s : ℕ) : Space := !₂[Ha s,Hb s,Hc s]
def XX (s : ℕ) : Space := !₂[Xa s,Xb s,Xc s]
def OO : List (ℝ × Space) := (List.range 56).map fun a => (Zc a,XX a)
def LL (s : ℕ) := OO.take 51 ++ (1,HH s) :: OO.drop 51
lemma l0 : nuclei = LL 0 := by rfl
lemma l1 : moved = LL 1 := by rfl
lemma lp (s) : (LL s).Perm ((1,HH s)::OO) := List.perm_middle.trans (by rw [List.take_append_drop])
lemma os (f : ℝ × Space → ℝ) : (OO.map f).sum = ∑ a ∈ range 56, f (Zc a,XX a) := by
  rw [OO,List.map_map]; /-> ⊢ (List.map (f ∘ fun a => (Zc a, XX a)) (List.range 56)).sum = ∑ a ∈ range 56, f (Zc a, XX a) -/ rfl
lemma rp {L K} (h : List.Perm L K) : nuclearRepulsion L = nuclearRepulsion K := by
  induction h with
  | nil => rfl
  | cons a h ih => simp only [nuclearRepulsion,ih,(h.map _).sum_eq]
  | swap a b l => simp only [nuclearRepulsion,List.map_cons,List.sum_cons,norm_sub_rev a.2 b.2]; ring
  | trans _ _ a b => exact a.trans b
def LT (s t : ℕ) := (LL t).map fun n => (n.1,QQ n.2+-QQ (HH s))
lemma rep (s t) : nuclearRepulsion (LT s t) = Numerics.Rep t+nuclearRepulsion OO := by
  have (a) (L : List (ℝ × Space)) : nuclearRepulsion (L.map fun n => (n.1,QQ n.2+a)) = nuclearRepulsion L := by
    induction L with
    --> ⊢ nuclearRepulsion (List.map (fun n => (n.1, QQ n.2 + a)) []) = nuclearRepulsion []
    | nil => rfl
    --> b : ℝ × Space;  l : List (ℝ × Space)
    --> ih : nuclearRepulsion (List.map (fun n => (n.1, QQ n.2 + a)) l) = nuclearRepulsion l
    --> ⊢ nuclearRepulsion (List.map (fun n => (n.1, QQ n.2 + a)) (b :: l)) = nuclearRepulsion (b :: l)
    | cons b l ih => simp only [List.map_cons,nuclearRepulsion,ih,List.map_map,Function.comp_def,add_sub_add_right_eq_sub,← map_sub,QQ.norm_map]
  rw [LT,this,rp (lp t),nuclearRepulsion,os]; simp only [one_mul,n3]; /-> ⊢ ∑ x ∈ range 56, Zc x / √((HH t - XX x).ofLp 0 ^ 2 + (HH t - XX x).ofLp 1 ^ 2 + (HH t - XX x).ofLp 2 ^ 2) + nuclearRepulsion OO = … -/ rfl
lemma potl (s t y) : pot (LT s t) y = 1/‖y-QQ (HH t-HH s)‖+∑ a ∈ range 56, Zc a/‖y-RR s a‖ := by
  rw [pot,LT,List.map_map,((lp t).map _).sum_eq,List.map_cons,List.sum_cons,os]
  --> ⊢ ((fun n => n.1 / ‖y - n.2‖) ∘ fun n => (n.1, QQ n.2 + -QQ (HH s))) (1, HH t) + ∑ a ∈ range 56, ((fun n => n.1 / ‖y - n.2‖) ∘ fun n => (n.1, QQ n.2 + -QQ (HH s))) (Zc a, XX a) = …
  simp only [Function.comp,← sub_eq_add_neg,← map_sub]; /-> ⊢ 1 / ‖y - QQ (HH t - HH s)‖ + ∑ x ∈ range 56, Zc x / ‖y - QQ (XX x - HH s)‖ = … -/ rfl
lemma side (H : Cell.Facts) (S : Spec.Facts) (T : Fin.Facts) (s) (hs : s < 2) : (molecule 216 108 (LL (1-s))).groundEnergy-(molecule 216 108 (LL s)).groundEnergy ≤ Tot s := by
  have G : ∀ᵐ x, Good s x := by
    filter_upwards [volume.ae_ne 0,volume.ae_ne (BB s)] with x a b using good H T.1 hs x a b
  have hZ a (ha : a ∈ range 56) : 0 ≤ Zc a := (H.1 a (mem_range.1 ha)).1
  have hb a (ha : a ∈ range 28) : 0 ≤ gb s a := le_trans (by norm_num) (H.2.1 s hs a (mem_range.1 ha)).2.2.1
  have cg : ContDiff ℝ (⊤:ℕ∞) (gg s) := ContDiff.sum fun a _ => contDiff_const.mul (contDiff_const.mul (ContDiff.norm_sq ℝ (by fun_prop))).exp
  have tg : Tempered (gg s) := Tempered.sum _ fun a ha => (Tempered.const _).mul (Tempered.gaussian (by fun_prop) (hb a ha))
  have bg x : gg s x^2 ≤ (∑ a ∈ range 28, |ga s a|)^2 := by
    rw [← sq_abs]; refine pow_le_pow_left₀ (abs_nonneg _) ((abs_sum_le_sum_abs _ _).trans (sum_le_sum fun a ha => ?_)) 2
    --> a : ℕ;  ha : a ∈ range 28  ⊢ |ga s a * EE s a x| ≤ |ga s a|
    rw [abs_mul,EE,Real.abs_exp]; /-> ⊢ |ga s a| * Real.exp (-gb s a * ‖x - ax (gz s a)‖ ^ 2) ≤ |ga s a| -/ exact mul_le_of_le_one_right (abs_nonneg _) (Real.exp_le_one_iff.2 (mul_nonpos_of_nonpos_of_nonneg (neg_nonpos.2 (hb a ha)) (sq_nonneg _)))
  obtain ⟨χ,B,tχ,wB,bχ,aB,hB⟩ := bump (range 56) Zc (RR s) hZ
  --> χ B : Space → ℝ;  tχ : Tempered χ;  wB : Weight B
  --> bχ : ∀ (x : Space), Real.exp (-0.96 * ∑ a ∈ range 56, Zc a * bm ‖x - RR s a‖) ≤ χ x ^ 2 ∧ χ x ^ 2 ≤ 1
  --> aB : ∀ᵐ (x : Space), B x + ∑ a ∈ range 56, Zc a / ‖x - RR s a‖ ≤ ∑ a ∈ range 56, Zc a * be ‖x - RR s a‖ + (∑ a ∈ range 56, Zc a * bm ‖x - RR s a‖) ^ 2 / 2
  --> hB : ∀ (u : Space → ℝ), Test u → (∫ (x : Space), gradSq (fun x => χ x * u x) x) / 2 ≤ ∫ (x : Space), gradSq u x / 2 + B x * u x ^ 2
  obtain ⟨X,sX,hX⟩ : ∃ X : Space → ℝ, Slow X ∧ ∀ᵐ x, 0 < X x ∧ PF (2*s+1) x = 1/X x := by
    refine ⟨fun x => (max (PF (2*s+1) x) 0.00001)⁻¹,Slow.of_bounded ((sPF _).1.max measurable_const).inv 0.00001⁻¹ fun x => ?_,?_⟩
    --> x : Space  ⊢ |(max (PF (2 * s + 1) x) 1e-5)⁻¹| ≤ 1e-5⁻¹
    · rw [abs_of_pos (by positivity)]; /-> ⊢ (max (PF (2 * s + 1) x) 1e-5)⁻¹ ≤ 1e-5⁻¹ -/ exact inv_anti₀ (by norm_num) (le_max_right _ _)
    --> ⊢ ∀ᵐ (x : Space), 0 < (fun x => (max (PF (2 * s + 1) x) 1e-5)⁻¹) x ∧ PF (2 * s + 1) x = 1 / (fun x => (max (PF (2 * s + 1) x) 1e-5)⁻¹) x
    filter_upwards [G] with x ⟨w,_,p,_⟩
    --> x : Space;  w : ℝ;  left✝ : w > 0;  p : 1e-5 ≤ PF (2 * s + 1) x
    --> right✝ : gg s x ^ 2 ≤ PF (2 * s) x ∧ ∀ (y : ℝ), Real.exp (-0.96 * MM s x) ≤ y → y ≤ 1 → gg s x ^ 2 * (VV s x + KK (w + w) 0 + 1 / ‖x‖ + y * (3.125 + (1 / PF (2 * s + 1) x - 37.5) / ‖x‖)) + 1e-8 + 0.5001 * gradSq (gg s) x + 1 / ‖x‖ - 1 / ‖x - BB s‖ - eps s ≤ 2 * |gg s x| * UU s w x
    --> ⊢ 0 < (max (PF (2 * s + 1) x) 1e-5)⁻¹ ∧ PF (2 * s + 1) x = 1 / (max (PF (2 * s + 1) x) 1e-5)⁻¹
    exact ⟨by positivity,by rw [max_eq_left p]; /-> ⊢ PF (2 * s + 1) x = 1 / (PF (2 * s + 1) x)⁻¹ -/ simp⟩
  have M := many s (S.1 s hs) sX hX tχ wB (fun x => (bχ x).2) cg tg (by filter_upwards [G] with x ⟨w,_,_,p,_⟩ using p) hB (N:=216) (up:=108)
  --> M : ∀ (f : Config 216 → ℝ), Test f → Pauli 108 f → ∫ (x : Config 216), f x ^ 2 = 1 → -(2.0002 * CostAll s) ≤ ∑ i, ∫ (x : Config 216), gradSqOf i (fun x => gg s (x i) * f x) x / 2 + (B (x i) * gg s (x i) ^ 2 + (3.125 + (X (x i) - 37.5) / ‖x i‖) * (χ (x i) * gg s (x i)) ^ 2 + 1e-8) * f x ^ 2
  have D := diff (N:=215) (up:=108) (LT s s) (LT s (1-s)) (fun y => by rw [potl]; exact add_nonneg (by positivity) (sum_nonneg fun a ha => div_nonneg (hZ a ha) (norm_nonneg _))) cg tg _ bg
    (Y:=fun x => B x*gg s x^2+(3.125+(X x-37.5)/‖x‖)*(χ x*gg s x)^2+1e-8) (by fun_prop) _ (eps s) M (range 20) (uq s) (uv s) (fun a => ax (uz s a)) (fun a => Real.exp_pos _) (by
    --> ⊢ ∀ᵐ (y : Space), ∃ w > 0, B y * gg s y ^ 2 + (3.125 + (X y - 37.5) / ‖y‖) * (χ y * gg s y) ^ 2 + 1e-8 + pot (LT s s) y * gg s y ^ 2 + 0.5001 * gradSq (gg s) y + (pot (LT s s) y - pot (LT s (1 - s)) y) - eps s ≤ 2 * |gg s y| * ∑ a ∈ range 20, uq s a * KK (w + uv s a) ‖y - ax (uz s a)‖ - gg s y ^ 2 * KK (w + w) 0
    filter_upwards [G,aB,hX] with x ⟨w,w0,_,_,p⟩ b ⟨_,e⟩
    --> x : Space;  w : ℝ;  w0 : w > 0;  left✝² : 1e-5 ≤ PF (2 * s + 1) x;  left✝¹ : gg s x ^ 2 ≤ PF (2 * s) x
    --> p : ∀ (y : ℝ), Real.exp (-0.96 * MM s x) ≤ y → y ≤ 1 → gg s x ^ 2 * (VV s x + KK (w + w) 0 + 1 / ‖x‖ + y * (3.125 + (1 / PF (2 * s + 1) x - 37.5) / ‖x‖)) + 1e-8 + 0.5001 * gradSq (gg s) x + 1 / ‖x‖ - 1 / ‖x - BB s‖ - eps s ≤ 2 * |gg s x| * UU s w x
    --> b : B x + ∑ a ∈ range 56, Zc a / ‖x - RR s a‖ ≤ ∑ a ∈ range 56, Zc a * be ‖x - RR s a‖ + (∑ a ∈ range 56, Zc a * bm ‖x - RR s a‖) ^ 2 / 2
    --> left✝ : 0 < X x;  e : PF (2 * s + 1) x = 1 / X x
    --> ⊢ ∃ w > 0, B x * gg s x ^ 2 + (3.125 + (X x - 37.5) / ‖x‖) * (χ x * gg s x) ^ 2 + 1e-8 + pot (LT s s) x * gg s x ^ 2 + 0.5001 * gradSq (gg s) x + (pot (LT s s) x - pot (LT s (1 - s)) x) - eps s ≤ 2 * |gg s x| * ∑ a ∈ range 20, uq s a * KK (w + uv s a) ‖x - ax (uz s a)‖ - gg s x ^ 2 * KK (w + w) 0
    refine ⟨w,w0,?_⟩
    --> ⊢ B x * gg s x ^ 2 + (3.125 + (X x - 37.5) / ‖x‖) * (χ x * gg s x) ^ 2 + 1e-8 + pot (LT s s) x * gg s x ^ 2 + 0.5001 * gradSq (gg s) x + (pot (LT s s) x - pot (LT s (1 - s)) x) - eps s ≤ 2 * |gg s x| * ∑ a ∈ range 20, uq s a * KK (w + uv s a) ‖x - ax (uz s a)‖ - gg s x ^ 2 * KK (w + w) 0
    have p := p _ (bχ x).1 (bχ x).2
    --> p : gg s x ^ 2 * (VV s x + KK (w + w) 0 + 1 / ‖x‖ + χ x ^ 2 * …) + 1e-8 + 0.5001 * gradSq (gg s) x + 1 / ‖x‖ - 1 / ‖x - BB s‖ - eps s ≤ 2 * |gg s x| * UU s w x
    rw [e,one_div_one_div,VV,MM,UU] at p
    --> p : gg s x ^ 2 * (∑ a ∈ range 56, Zc a * be ‖x - RR s a‖ + (∑ a ∈ range 56, Zc a * bm ‖x - RR s a‖) ^ 2 / 2 + KK (w + w) 0 + 1 / ‖x‖ + χ x ^ 2 * (3.125 + (X x - 37.5) / ‖x‖)) + 1e-8 + 0.5001 * gradSq (gg s) x + 1 / ‖x‖ - 1 / ‖x - BB s‖ - eps s ≤ 2 * |gg s x| * ∑ a ∈ range 20, uq s a * KK (w + uv s a) ‖x - ax (uz s a)‖
    rw [potl,potl,sub_self,map_zero,sub_zero,show QQ (HH (1-s)-HH s) = BB s from rfl]
    --> ⊢ … + (1 / ‖x‖ + ∑ a ∈ range 56, Zc a / ‖x - RR s a‖) * gg s x ^ 2 + 0.5001 * gradSq (gg s) x + (1 / ‖x‖ + ∑ a ∈ range 56, Zc a / ‖x - RR s a‖ - (1 / ‖x - BB s‖ + ∑ a ∈ range 56, Zc a / ‖x - RR s a‖)) - eps s ≤ …
    linear_combination p+gg s x^2*b)
  --> D : (molecule (215 + 1) 108 (LT s (1 - s))).groundEnergy - (molecule (215 + 1) 108 (LT s s)).groundEnergy ≤ 2.0002 * CostAll s + (nuclearRepulsion (LT s (1 - s)) - nuclearRepulsion (LT s s) + (↑215 + 1) * eps s + ∑ a ∈ range 20, ∑ b ∈ range 20, uq s a * KK (uv s a + uv s b) ‖ax (uz s a) - ax (uz s b)‖ * uq s b)
  have k w a b : KK w ‖ax a-ax b‖ = Kb w ((a-b)^2) := by
    rw [KK,softCoulomb_eq_boys,n2]; /-> ⊢ 2 * (1 / √w) / √Real.pi * boys 0 ((1 / √w) ^ 2 * ((ax a - ax b).ofLp 0 ^ 2 + (ax a - ax b).ofLp 1 ^ 2 + (ax a - ax b).ofLp 2 ^ 2)) = Kb w ((a - b) ^ 2) -/ simp [ax,Kb]
  rw [rep,rep,LT,LT,groundEnergy_rigid,groundEnergy_rigid] at D
  --> D : (molecule (215 + 1) 108 (LL (1 - s))).groundEnergy - (molecule (215 + 1) 108 (LL s)).groundEnergy ≤ 2.0002 * CostAll s + (Numerics.Rep (1 - s) + nuclearRepulsion OO - (Numerics.Rep s + nuclearRepulsion OO) + (↑215 + 1) * eps s + …)
  simp only [k] at D
  --> D : … ≤ 2.0002 * CostAll s + (… + ∑ x ∈ range 20, ∑ x_1 ∈ range 20, uq s x * Kb (uv s x + uv s x_1) ((uz s x - uz s x_1) ^ 2) * uq s x_1)
  refine D.trans_eq ?_
  --> ⊢ 2.0002 * CostAll s + (Numerics.Rep (1 - s) + nuclearRepulsion OO - (Numerics.Rep s + nuclearRepulsion OO) + (↑215 + 1) * eps s + ∑ x ∈ range 20, ∑ x_1 ∈ range 20, uq s x * Kb (uv s x + uv s x_1) ((uz s x - uz s x_1) ^ 2) * uq s x_1) = Tot s
  unfold Tot; push_cast; /-> ⊢ 2.0002 * CostAll s + (… + (215 + 1) * eps s + …) = 2.0002 * CostAll s + (Numerics.Rep (1 - s) - Numerics.Rep s + 216 * eps s + ∑ x ∈ range 20, ∑ x_1 ∈ range 20, uq s x * Kb (uv s x + uv s x_1) ((uz s x - uz s x_1) ^ 2) * uq s x_1) -/ ring
end W
end
end

-- Module Tot
def Tot.Facts : Prop :=
  (((Numerics.«Tot» (0 : ℕ))) < (11.2556 : ℝ)) ∧
  (((Numerics.«Tot» (1 : ℕ))) < (11.73744 : ℝ)) ∧
  True
section

end

-- Module Main
theorem Facts.Cell (h : _root_.Facts) : Cell.Facts :=
  ⟨h.1, h.2.1, h.2.2.1, h.2.2.2.1, h.2.2.2.2.1, trivial⟩
theorem Facts.Spec (h : _root_.Facts) : Spec.Facts :=
  ⟨h.2.2.2.2.2.1, trivial⟩
theorem Facts.Fin (h : _root_.Facts) : Fin.Facts :=
  ⟨h.2.2.2.2.2.2.1, trivial⟩
theorem Facts.Tot (h : _root_.Facts) : Tot.Facts :=
  ⟨h.2.2.2.2.2.2.2.1, h.2.2.2.2.2.2.2.2.1, trivial⟩
section
theorem main : Facts → Claim (-11.73744) ∧ ¬Claim (11.2556) := by
  intro h
  --> h : Facts
  have a := (W.side h.Cell h.Spec h.Fin 0 (by norm_num)).trans_lt h.Tot.1
  --> a : (molecule 216 108 (W.LL (1 - 0))).groundEnergy - (molecule 216 108 (W.LL 0)).groundEnergy < 11.2556
  have b := (W.side h.Cell h.Spec h.Fin 1 (by norm_num)).trans_lt h.Tot.2.1
  --> b : (molecule 216 108 (W.LL (1 - 1))).groundEnergy - (molecule 216 108 (W.LL 1)).groundEnergy < 11.73744
  simp only [Nat.sub_zero,Nat.sub_self] at a b
  --> a : (molecule 216 108 (W.LL 1)).groundEnergy - (molecule 216 108 (W.LL 0)).groundEnergy < 11.2556
  --> b : (molecule 216 108 (W.LL 0)).groundEnergy - (molecule 216 108 (W.LL 1)).groundEnergy < 11.73744
  simp only [Claim,quantity,W.l0,W.l1,not_le]
  --> ⊢ -11.73744 ≤ (molecule 216 108 (W.LL 1)).groundEnergy - (molecule 216 108 (W.LL 0)).groundEnergy ∧ (molecule 216 108 (W.LL 1)).groundEnergy - (molecule 216 108 (W.LL 0)).groundEnergy < 11.2556
  constructor <;> linarith
end
```
